# The force in LiN⁺ along a stretch: bounds proved in Lean

## Problem

I want rigorous lower and upper bounds on the slope dE/dt at t = 2.9, in hartree per bohr, where E(t) is the ground-state energy of LiN⁺ (9 electrons). Here t is the distance between the two nuclei, in bohr. The slope is taken from the right, and is minus the force along t. The Hamiltonian is the nonrelativistic Coulomb one, with point nuclei clamped at each geometry, and the energy includes their repulsion.

## Result

The exact value is between -6.9074653 and 2.9688891.

## The claim in Lean 4

```lean
import Mathlib

open MeasureTheory

abbrev Space := EuclideanSpace ℝ (Fin 3)

/-- `N` quantum particles: their masses, their potential energy, and a condition on their wave function. -/
structure Particles (N : ℕ) where
  mass : Fin N → ℝ
  potential : (Fin N → Space) → ℝ
  Allowed : ((Fin N → Space) → ℝ) → Prop

def Particles.IsState {N : ℕ} (S : Particles N) (ψ : (Fin N → Space) → ℝ) : Prop :=
  ContDiff ℝ (⊤ : ℕ∞) ψ ∧ HasCompactSupport ψ ∧ S.Allowed ψ ∧ ∫ x, ψ x ^ 2 = 1

noncomputable def kinetic {N : ℕ} (mass : Fin N → ℝ) (ψ : (Fin N → Space) → ℝ)
    (x : Fin N → Space) : ℝ :=
  ∑ i, ∑ k, fderiv ℝ ψ x (Pi.single i (EuclideanSpace.single k 1)) ^ 2 / (2 * mass i)

noncomputable def Particles.energy {N : ℕ} (S : Particles N) (ψ : (Fin N → Space) → ℝ) : ℝ :=
  ∫ x, (kinetic S.mass ψ x + S.potential x * ψ x ^ 2)

noncomputable def Particles.groundEnergy {N : ℕ} (S : Particles N) : ℝ :=
  sInf (S.energy '' {ψ | S.IsState ψ})

/-- The Pauli principle for electrons, of which the first `up` have spin up and the rest spin down. -/
def Pauli {N : ℕ} (up : ℕ) (ψ : (Fin N → Space) → ℝ) : Prop :=
  ∀ i j : Fin N, i ≠ j → (i.val < up ↔ j.val < up) → ∀ x, ψ (x ∘ Equiv.swap i j) = -ψ x

/-- The Coulomb energy of electrons at `x`, among nuclei given as (charge, position). -/
noncomputable def coulomb {N : ℕ} (nuclei : List (ℝ × Space)) (x : Fin N → Space) : ℝ :=
  ∑ i, ((∑ j ∈ Finset.Iio i, 1 / ‖x i - x j‖) - (nuclei.map fun n => n.1 / ‖x i - n.2‖).sum)

/-- The Coulomb repulsion of the nuclei, with each pair counted once. -/
noncomputable def nuclearRepulsion : List (ℝ × Space) → ℝ
  | [] => 0
  | n :: rest => (rest.map fun m => n.1 * m.1 / ‖n.2 - m.2‖).sum + nuclearRepulsion rest

/-- `N` electrons, `up` of them with spin up, among fixed nuclei. -/
noncomputable def molecule (N up : ℕ) (nuclei : List (ℝ × Space)) : Particles N where
  mass _ := 1
  potential x := coulomb nuclei x + nuclearRepulsion nuclei
  Allowed := Pauli up

/-- The same particles, with a further condition on their wave function. -/
def Particles.restrict {N : ℕ} (S : Particles N) (P : ((Fin N → Space) → ℝ) → Prop) : Particles N :=
  { S with Allowed := fun ψ => S.Allowed ψ ∧ P ψ }

/-- The same particles, with `V` added to their potential energy. -/
def Particles.perturb {N : ℕ} (S : Particles N) (V : (Fin N → Space) → ℝ) : Particles N :=
  { S with potential := fun x => S.potential x + V x }

/-- The energy levels, by the min-max principle. They are counted from 0, with multiplicity. -/
noncomputable def Particles.level {N : ℕ} (S : Particles N) (k : ℕ) : ℝ :=
  sInf {E | ∃ ψ : Fin (k + 1) → (Fin N → Space) → ℝ, ∀ c : Fin (k + 1) → ℝ, ∑ a, c a ^ 2 = 1 →
    S.IsState (∑ a, c a • ψ a) ∧ S.energy (∑ a, c a • ψ a) ≤ E}

noncomputable def mean {N : ℕ} (f ψ : (Fin N → Space) → ℝ) : ℝ :=
  ∫ x, f x * ψ x ^ 2

/-- The value of `A` in the ground state, or its least value if there are several: the lower limit of
`A ψ` as the energy of `ψ` tends to the lowest. -/
noncomputable def Particles.groundValue {N : ℕ} (S : Particles N) (A : ((Fin N → Space) → ℝ) → ℝ) : ℝ :=
  sSup {a | ∃ ε > 0, ∀ ψ, S.IsState ψ → S.energy ψ ≤ S.groundEnergy + ε → a ≤ A ψ}

noncomputable def curve (t : ℝ) : ℝ :=
  (molecule 9 5 [(7, !₂[0, 0, 0]), (3, !₂[0, 0, t])]).groundEnergy

noncomputable def quantity : ℝ :=
  Filter.liminf (fun h : ℝ => (curve (2.9 + h) - curve 2.9) / h) (nhdsWithin 0 (Set.Ioi 0))

def Claim (bound : ℝ) : Prop :=
  bound ≤ quantity
```

## Numerical facts

These assertions were checked in ball arithmetic. The proof assumes them, as the proposition `Facts` about exact real numbers, with their definitions in the namespace `Numerics`. A body of `...` stands for an array in the certificate.

```python
bits = 128
# ---- Gaussians and the trial determinant ----
def kk(s: Real, R: Real) -> Real:
    return 2 / sqrt(pi * s) * boys(0, R / s)
def kd(s: Real, R: Real) -> Real:
    return 2 / sqrt(pi * s) * boys(1, R / s) / s
def gg(s: Real, R: Real) -> Real:
    return exp(-R / s) / sqrt(pi * s) ** 3
def nb() -> Nat: ...
def bs(a: Nat) -> Real: ...
def bc(a: Nat, k: Nat) -> Real: ...
def C0(p: Nat, a: Nat) -> Real: ...
def dd(a: Nat, b: Nat) -> Real:
    return sum((bc(a, k) - bc(b, k)) ** 2 for k in range(3))
@table(nb(), nb())
def ov(a: Nat, b: Nat) -> Real:
    return gg(bs(a) + bs(b), dd(a, b))
@table(nb(), nb())
def ps(a: Nat, b: Nat) -> Real:
    return bs(a) * bs(b) / (bs(a) + bs(b))
@table(nb(), nb(), 3)
def pc(a: Nat, b: Nat, k: Nat) -> Real:
    return bs(b) / (bs(a) + bs(b)) * bc(a, k) + bs(a) / (bs(a) + bs(b)) * bc(b, k)
def nu(z: Real, a: Nat, b: Nat) -> Real:
    return ov(a, b) * kk(ps(a, b), pc(a, b, 0) ** 2 + pc(a, b, 1) ** 2 + (pc(a, b, 2) - z) ** 2)
def ki(a: Nat, b: Nat) -> Real:
    return ov(a, b) * (6 / (bs(a) + bs(b)) - 4 * dd(a, b) / (bs(a) + bs(b)) ** 2)
@table(9, nb())
def C1(p: Nat, c: Nat) -> Real:
    return C0(p, c) - sum((sum(C0(p, a) * sum(C1(q, b) * ov(a, b) for b in range(nb())) for a in range(nb())) / sum(C1(q, a) * sum(C1(q, b) * ov(a, b) for b in range(nb())) for a in range(nb())) * C1(q, c) if q // 5 == p // 5 else 0) for q in range(p))
@table(9)
def nn(p: Nat) -> Real:
    return sum(C1(p, a) * sum(C1(p, b) * ov(a, b) for b in range(nb())) for a in range(nb()))
@table(9, nb())
def C2(p: Nat, a: Nat) -> Real:
    return C1(p, a) / sqrt(nn(p))
@table(nb(), nb(), nb(), nb())
def e0(a: Nat, b: Nat, c: Nat, d: Nat) -> Real:
    return ov(a, b) * ov(c, d) * kk(ps(a, b) + ps(c, d), sum((pc(a, b, k) - pc(c, d, k)) ** 2 for k in range(3)))
@table(nb(), nb(), nb(), 9)
def e1(a: Nat, b: Nat, c: Nat, s: Nat) -> Real:
    return sum(C2(s, d) * e0(a, b, c, d) for d in range(nb()))
def e2(p: Nat, q: Nat, r: Nat, s: Nat) -> Real:
    return sum(C2(p, a) * sum(C2(q, b) * sum(C2(r, c) * e1(a, b, c, s) for c in range(nb())) for b in range(nb())) for a in range(nb()))
def h1(p: Nat) -> Real:
    return sum(C2(p, a) * sum(C2(p, b) * (ki(a, b) / 2 - (7 * nu(0, a, b) + 3 * nu(2.9, a, b))) for b in range(nb())) for a in range(nb()))
EU = sum(h1(p) for p in range(9)) + sum((0 if p == q else e2(p, p, q, q) - (e2(p, q, q, p) if p // 5 == q // 5 else 0)) for p in range(9) for q in range(9)) / 2 + 21 / 2.9
assert all(0 < bs(a) for a in range(nb())) and all(0 < nn(p) for p in range(9))

# ---- Warps (f = 0) and stretches (f = 1); e = 0 is the lower side, e = 1 the upper side ----
def nk() -> Nat: ...
def nr() -> Nat: ...
def nz() -> Nat: ...
def ns() -> Nat: ...
def rf(e: Nat, i: Nat) -> Real: ...
def zf(e: Nat, j: Nat) -> Real: ...
def wa(e: Nat, f: Nat, k: Nat) -> Real: ...
def wk(e: Nat, k: Nat) -> Real: ...
def wz(e: Nat, k: Nat) -> Real: ...
def eps(e: Nat) -> Real: ...
def sg(e: Nat, k: Nat, z: Real) -> Real:
    return 1 / (1 + exp(-(wk(e, k) * (z - wz(e, k)))))
def pl(n: Nat, x: Real) -> Real:
    return x if n == 0 else x * (1 - x) if n == 1 else x * (1 - x) * (1 - 2 * x) if n == 2 else x * (1 - x) * (1 - 6 * x * (1 - x))
def SS(e: Nat, f: Nat, n: Nat, z: Real) -> Real:
    return sum(wa(e, f, k) * wk(e, k) ** n * pl(n, sg(e, k, z)) for k in range(nk()))
@table(2, nz() * ns() + 2, nk())
def slo(e: Nat, j: Nat, k: Nat) -> Real:
    return 0 if j == 0 else sg(e, k, zf(e, j - 1))
def shi(e: Nat, j: Nat, k: Nat) -> Real:
    return 1 if j == nz() * ns() + 1 else slo(e, j + 1, k)
@table(2, 2, 4, nz() * ns() + 2)
def mid(e: Nat, f: Nat, n: Nat, j: Nat) -> Real:
    return sum(wa(e, f, k) * wk(e, k) ** n * pl(n, (slo(e, j, k) + shi(e, j, k)) / 2) for k in range(nk()))
@table(2, 2, 4, nz() * ns() + 2)
def rad(e: Nat, f: Nat, n: Nat, j: Nat) -> Real:
    return sum(abs(wa(e, f, k) * wk(e, k) ** n) * ((shi(e, j, k) - slo(e, j, k)) / 2) for k in range(nk()))
def lo(e: Nat, f: Nat, n: Nat, j: Nat) -> Real:
    return mid(e, f, n, j) - rad(e, f, n, j)
def hi(e: Nat, f: Nat, n: Nat, j: Nat) -> Real:
    return mid(e, f, n, j) + rad(e, f, n, j)
def az(e: Nat, j: Nat) -> Real: ...
assert all(all(0 < wk(e, k) for k in range(nk())) and all(-5 < lo(e, 0, 1, j) and hi(e, 0, 1, j) < 0.499 and 1 < (1.0001 + lo(e, 1, 1, j)) * (1 - hi(e, 0, 1, j)) and 0.05 < eps(e) + lo(e, 0, 3, j) / 4 for j in range(nz() * ns() + 2)) and all(az(e, j) < 0.49992 - hi(e, 0, 1, j * ns() + b + 1) for j in range(nz()) for b in range(ns())) for e in range(2))
assert all(0 < ns() and 0 < nr() and rf(e, 0) == 0 and 1600 < rf(e, nr() * ns()) and zf(e, 0) < -1600 and 1603 < zf(e, nz() * ns()) and all(rf(e, i) < rf(e, i + 1) for i in range(nr() * ns())) and all(zf(e, j) < zf(e, j + 1) for j in range(nz() * ns())) for e in range(2))

# ---- The mean field, and lower bounds on the one-body potential ----
def ng() -> Nat: ...
def gq(e: Nat, a: Nat) -> Real: ...
def gs(e: Nat, a: Nat) -> Real: ...
def gc(e: Nat, a: Nat) -> Real: ...
def wi(e: Nat, i: Nat, j: Nat) -> Real: ...
def lam(e: Nat, i: Nat, j: Nat) -> Real: ...
assert kk(2 * 10000, 0) / 2 < 0.01 and all(all(0 <= gq(e, a) and 0 < gs(e, a) for a in range(ng())) and all(0 < wi(e, i, j) for i in range(nr()) for j in range(nz())) for e in range(2))
def rc(e: Nat, i: Nat) -> Real:
    return rf(e, i * ns())
def zc(e: Nat, j: Nat) -> Real:
    return zf(e, j * ns())
def p0(e: Nat, j: Nat) -> Real:
    return 1.0001 * zf(e, j) + lo(e, 1, 0, j + 1)
def p1(e: Nat, j: Nat) -> Real:
    return 1.0001 * zf(e, j + 1) + hi(e, 1, 0, j + 1)
def RR(e: Nat, i: Nat, j: Nat, a: Nat) -> Real:
    return (rc(e, i) ** 2 + rc(e, i + 1) ** 2) / 2 + (p0(e, j * ns() + ns() // 2) - gc(e, a)) ** 2
@table(2, nr(), nz(), ng())
def ud(e: Nat, i: Nat, j: Nat, a: Nat) -> Real:
    return gq(e, a) * kd(wi(e, i, j) + gs(e, a), RR(e, i, j, a))
@table(2, nr(), nz())
def ua(e: Nat, i: Nat, j: Nat) -> Real:
    return sum(gq(e, a) * kk(wi(e, i, j) + gs(e, a), RR(e, i, j, a)) + ud(e, i, j, a) * (RR(e, i, j, a) - gc(e, a) ** 2) for a in range(ng())) - kk(2 * wi(e, i, j), 0) / 2
@table(2, nr(), nz())
def ub(e: Nat, i: Nat, j: Nat) -> Real:
    return sum(ud(e, i, j, a) for a in range(ng()))
@table(2, nr(), nz())
def uc(e: Nat, i: Nat, j: Nat) -> Real:
    return sum(ud(e, i, j, a) * gc(e, a) for a in range(ng()))
def uq(e: Nat, i: Nat, j: Nat, p: Real) -> Real:
    return ua(e, i, j) + 2 * uc(e, i, j) * p - ub(e, i, j) * p ** 2
def nuc(c: Nat) -> Real:
    return 0 if c == 0 else 2.9
@table(2, 2, nz() * ns())
def d0(e: Nat, c: Nat, j: Nat) -> Real:
    x = zf(e, j) - nuc(c)
    y = nuc(c) - zf(e, j + 1)
    return max(0, max(x, y)) ** 2
@table(2, 2, nz() * ns())
def d1(e: Nat, c: Nat, j: Nat) -> Real:
    return max(nuc(c) - zf(e, j), zf(e, j + 1) - nuc(c)) ** 2
def plow(x: Real, a: Real, y: Real, b: Real) -> Real:
    return x * y - a * abs(y) - b * abs(x) - a * b
@table(2, 2, nz() * ns())
def dv(e: Nat, c: Nat, j: Nat) -> Real:
    return plow(mid(e, 0, 0, j + 1) - SS(e, 0, 0, nuc(c)), rad(e, 0, 0, j + 1), (zf(e, j) + zf(e, j + 1)) / 2 - nuc(c), (zf(e, j + 1) - zf(e, j)) / 2)
@table(2, nr() * ns() + 1)
def r2(e: Nat, i: Nat) -> Real:
    return rf(e, i) ** 2
tiny = 0.000000000000000001
def cl(A: Real, B: Real, D: Real) -> Real:
    return -6300000 if A < tiny else (min(D, 0) / A - 1) / sqrt(A) + max(D, 0) / (B * sqrt(B))
def cw(e: Nat, c: Nat, i: Nat, j: Nat) -> Real:
    return cl(r2(e, i) + d0(e, c, j), r2(e, i + 1) + d1(e, c, j), dv(e, c, j))
def mr(e: Nat, i: Nat) -> Real:
    return (rc(e, i + 1) ** 2 - rc(e, i) ** 2) / 2
def mz(e: Nat, j: Nat) -> Real:
    return zc(e, j + 1) - zc(e, j)
def wrow(e: Nat, i: Nat, j: Nat, b: Nat) -> Real:
    return min(uq(e, i, j, p0(e, b)), uq(e, i, j, p1(e, b))) + lo(e, 0, 3, b + 1) / 4 + eps(e) + lam(e, i, j)
def wl(e: Nat, u: Real, w: Real, a: Nat, b: Nat) -> Real:
    return w - u * r2(e, a + 1) + 7 * cw(e, 0, a, b) + 3 * cw(e, 1, a, b)
def hterm(m: Real, w: Real) -> Real:
    return m / w if 0 < w else 10 ** 15 * real(10 ** 15)
def hrow(e: Nat, i: Nat, j: Nat, b: Nat) -> Real:
    w = wrow(e, i, j, b)
    h = (zf(e, b + 1) - zf(e, b)) / 2
    return sum(hterm((r2(e, i * ns() + a + 1) - r2(e, i * ns() + a)) * h, wl(e, ub(e, i, j), w, i * ns() + a, b)) for a in range(ns()))
@table(2, nr(), nz())
def hs(e: Nat, i: Nat, j: Nat) -> Real:
    return sum(hrow(e, i, j, j * ns() + b) for b in range(ns()))

# ---- The discrete form ----
def cr(e: Nat, i: Nat, j: Nat) -> Real:
    return 0.49992 - lam(e, i, j) * (2 * rc(e, i + 1) / (rc(e, i) + rc(e, i + 1)) * (rc(e, i + 1) - rc(e, i)) ** 2 / 8)
def cz(e: Nat, i: Nat, j: Nat) -> Real:
    return az(e, j) - lam(e, i, j) * (mz(e, j) ** 2 / 8)
assert all(0 <= lam(e, i, j) and 0 < cr(e, i, j) and 0 < cz(e, i, j) and hs(e, i, j) < 10 ** 15 for e in range(2) for i in range(nr()) for j in range(nz()))
def rl(a: Real, b: Real) -> Real:
    return b ** 2 * (log(b) - log(a)) / (b ** 2 - a ** 2) - 1 / 2
def rr(a: Real, b: Real) -> Real:
    return 1 / 2 if a == 0 else 1 / 2 - a ** 2 * (log(b) - log(a)) / (b ** 2 - a ** 2)
@table(2, nr(), nz())
def gr(e: Nat, i: Nat, j: Nat) -> Real:
    return 1 / (rr(rc(e, i), rc(e, i + 1)) / (cr(e, i, j) * mz(e, j)) + rl(rc(e, i + 1), rc(e, i + 2)) / (cr(e, i + 1, j) * mz(e, j))) if i + 1 < nr() else 0
@table(2, nr(), nz())
def gz(e: Nat, i: Nat, j: Nat) -> Real:
    return 1 / (mz(e, j) / 2 / (cz(e, i, j) * mr(e, i)) + mz(e, j + 1) / 2 / (cz(e, i, j + 1) * mr(e, i))) if j + 1 < nz() else 0
def dg(e: Nat, i: Nat, j: Nat) -> Real:
    return (mr(e, i) * mz(e, j)) ** 2 / hs(e, i, j) - lam(e, i, j) * (mr(e, i) * mz(e, j))
def an(e: Nat, i: Nat, j: Nat) -> Real:
    return 0.49992 * (mr(e, i) * mz(e, j)) / ((rc(e, i) ** 2 + rc(e, i + 1) ** 2) / 2)
def bb(e: Nat, k: Nat, i: Nat, j: Nat) -> Real: ...
def nK() -> Nat: ...
def nB() -> Nat: ...
def nT() -> Nat: ...
def PP(e: Nat, m: Nat, t: Nat, a: Nat) -> Real: ...
def PM(e: Nat, m: Nat, t: Nat, a: Nat, b: Nat) -> Real:
    return PP(e, m, t, max(a, b) * (max(a, b) + 1) // 2 + min(a, b))
@table(2, 2, nK(), nr() * nz())
def fb(e: Nat, m: Nat, k: Nat, p: Nat) -> Real:
    return bb(e, k, p % nr(), p // nr()) * (mr(e, p % nr()) * mz(e, p // nr())) if m == 0 else 0
def fd(e: Nat, m: Nat, p: Nat) -> Real:
    return dg(e, p % nr(), p // nr()) + m * an(e, p % nr(), p // nr())
def fr(e: Nat, p: Nat) -> Real:
    return gr(e, p % nr(), p // nr())
def fz(e: Nat, p: Nat) -> Real:
    return gz(e, p % nr(), p // nr())
# Block t: variables a < nK are running sums, and nK + q is cell t * nB + q.
def LL(e: Nat, m: Nat, t: Nat, k: Nat, a: Nat) -> Real:
    return (1 if a == k else 0) if a < nK() else fb(e, m, k, t * nB() + (a - nK())) if a < nK() + nB() else 0
def A1(e: Nat, m: Nat, t: Nat, g: Nat, b: Nat) -> Real:
    return sum(LL(e, m, t, k, b) * PM(e, m, t + 1, g, k) for k in range(nK())) + (PM(e, m, t + 1, g, b - nB()) if nK() + nB() <= b else 0)
def sten(e: Nat, m: Nat, p: Nat, a: Nat, b: Nat) -> Real:
    return (fd(e, m, p) + fr(e, p) + fz(e, p) if b == a else 0) - (2 * fr(e, p) if b == a + 1 else 0) - (2 * fz(e, p) if b == a + nr() else 0)
@table(2, 2, nT(), nK(), nK() + nB() + nr())
def A2(e: Nat, m: Nat, t: Nat, k: Nat, b: Nat) -> Real:
    return A1(e, m, t, k, b)
def MM(e: Nat, m: Nat, t: Nat, a: Nat, b: Nat) -> Real:
    new = sum(LL(e, m, t, k, a) * A2(e, m, t, k, b) for k in range(nK())) + (A1(e, m, t, a - nB(), b) if nK() + nB() <= a else 0)
    old = (PM(e, m, t, a, b) if b < nK() + nr() else 0) if a < nK() + nr() else 0
    s0 = sten(e, m, t * nB() + (a - nK()), a, b) if nK() <= a and a < nK() + nB() else 0
    s1 = (fr(e, t * nB() + (a - (nK() + 1))) if b == a else 0) if nK() + 1 <= a and a < nK() + 1 + nB() else 0
    s2 = (fz(e, t * nB() + (a - (nK() + nr()))) if b == a else 0) if nK() + nr() <= a and a < nK() + nr() + nB() else 0
    return new - old + s0 + s1 + s2
assert nT() * nB() == nz() * nr() and all(psd(nr(), lambda a, b: PM(e, m, 0, nK() + a, nK() + b)) and psd(nK(), lambda a, b: (1.0 if b == a else 0) - PM(e, m, nT(), a, b)) and all(psd(nK() + nB() + nr(), lambda a, b: MM(e, m, t, a, b)) for t in range(nT())) for e in range(2) for m in range(2))

# ---- The bounds ----
def sh(e: Nat) -> Real:
    return SS(e, 0, 0, 2.9) - SS(e, 0, 0, 0)
def tr(e: Nat, k: Nat) -> Real:
    return sum(bb(e, k, i, j) ** 2 * (mr(e, i) * mz(e, j)) for i in range(nr()) for j in range(nz()))
def JJ(e: Nat) -> Real:
    return sum(gq(e, a) * gq(e, b) * kk(gs(e, a) + gs(e, b), (gc(e, a) - gc(e, b)) ** 2) for a in range(ng()) for b in range(ng()))
def EL(e: Nat) -> Real:
    return 21 / 2.9 - 21 * sh(e) / 2.9 ** 2 - 9 * eps(e) - 2 * sum(tr(e, k) for k in range(nK())) - JJ(e) / 2
assert 0 < sh(0) and sh(1) < 0 and -6.9074653 < show((EL(0) - show(EU)) / sh(0)) and show((EL(1) - EU) / sh(1)) < 2.9688891
```

The certificate's arrays, by value or by size: nb = 61; bs: 61; bc: 61 × 3; C0: 9 × 61; rf: 2 × 10385; zf: 2 × 36961; wa: 2 × 2 × 120; wk: 2 × 120; wz: 2 × 120; eps = [0.9868335628465931, 2.4333103484321157]; az: 2 × 420; gq: 2 × 34; gs: 2 × 34; gc: 2 × 34; wi: 2 × 118 × 420; lam: 2 × 118 × 420; bb: 2 × 5 × 118 × 420; PP: 2 × 2 × 71 × 7626; nk = 120; nr = 118; nz = 420; ns = 88; nK = 5; nB = 708; nT = 70; ng = 34.

The calls to `show` printed:

```text
[-61.53568272184438635720531 +/- 5.25e-24]
[-6.907465298865757083473753 +/- 1.55e-24]
[2.968889069778811073841218 +/- 3.70e-25]
```

## Proof

Comments that start with `-->` or `/->` are Lean's own output: what is new in the first goal and its hypotheses before the next tactic, apart from very long entries. In them, … is a subterm that hasn't changed since that goal or hypothesis was last shown.

```lean
open MeasureTheory Real Function Filter Topology Numerics
open Set hiding range
open Finset (range)
set_option maxHeartbeats 400000
noncomputable section
attribute [fun_prop] Measurable.aestronglyMeasurable
section
variable {α : Type} [MeasureSpace α] {f g : α → ℝ} {a b : ℝ}
def HI (f : α → ℝ) (a : ℝ) := Integrable f ∧ ∫ x, f x = a
lemma HI.add (h : HI f a) (k : HI g b) : HI (fun x => f x+g x) (a+b) := ⟨h.1.add k.1, by rw [integral_add h.1 k.1,h.2,k.2]⟩
lemma HI.sub (h : HI f a) (k : HI g b) : HI (fun x => f x-g x) (a-b) := ⟨h.1.sub k.1, by rw [integral_sub h.1 k.1,h.2,k.2]⟩
lemma HI.mul (h : HI f a) (c : ℝ) : HI (fun x => c*f x) (c*a) := ⟨h.1.const_mul c, by rw [integral_const_mul,h.2]⟩
lemma HI.to (h : HI f a) (e : ∀ x, f x=g x) (k : a=b) : HI g b := by rwa [← funext e,← k]
lemma HI.sum {ι} {s : Finset ι} {f : ι → α → ℝ} {a : ι → ℝ} (h : ∀ i ∈ s, HI (f i) (a i)) : HI (fun x => ∑ i ∈ s, f i x) (∑ i ∈ s, a i) := …  -- left out, as it's much like another proof
lemma HI.le (h : HI f a) (k : HI g b) (e : ∀ x, f x≤ g x) : a≤ b := h.2 ▸ k.2 ▸ integral_mono h.1 k.1 e
lemma HI.lea (h : HI f a) (k : HI g b) (e : ∀ᵐ x, f x≤ g x) : a≤ b := h.2 ▸ k.2 ▸ integral_mono_ae h.1 k.1 e
lemma HI.nn (h : HI f a) (e : ∀ x, 0≤ f x) : 0≤ a := h.2 ▸ integral_nonneg e
lemma HI.of (h : Integrable f) : HI f (∫ x, f x) := ⟨h,rfl⟩
lemma HI.zero : HI (fun _ : α => 0) 0 := by simp [HI]
lemma HI.ne (h : ∫ x, f x=a) (k : a≠0) : HI f a := ⟨.of_integral_ne_zero (h ▸ k),h⟩
lemma HI.mp {β : Type} [MeasureSpace β] (e : β ≃ᵐ α) (h : MeasurePreserving e) : HI (fun x => f (e x)) a ↔ HI f a := by
  unfold HI; rw [h.integral_comp']; exact and_congr_left' (h.integrable_comp_emb e.measurableEmbedding)
lemma icg (h : Integrable f) (e : ∀ x, f x=g x) : Integrable g := funext e ▸ h
lemma ton {β : Type} [MeasureSpace β] [SigmaFinite (volume : Measure β)] [SigmaFinite (volume : Measure α)] {F : α×β → ℝ} (m : Measurable F) (p : ∀ x, 0≤ F x) (h : ∀ x, HI (fun y => F (x,y)) (f x)) (k : HI f a) : HI F a := …  -- left out, as it's much like another proof
end
lemma ns3 (x : Space) : ‖x‖^2=x 0^2+x 1^2+x 2^2 := by simp [EuclideanSpace.norm_sq_eq,Fin.sum_univ_three]
abbrev X9 := Fin 9 → Space
def Ga (s : ℝ) (a x : Space) := gg s (‖x-a‖^2)
lemma Ga0 (s a x) : 0≤ Ga s a x := by unfold Ga gg; positivity
lemma Gap {s} (h : 0< s) (a x) : 0< Ga s a x := by unfold Ga gg; positivity
lemma Gac (s a x) : Ga s a x=Ga s x a := by simp [Ga,norm_sub_rev]
lemma Gai {s} (h : 0< s) (a) : HI (Ga s a) 1 := by
  refine .ne ?_ one_ne_zero
  unfold Ga
  rw [integral_sub_right_eq_self (fun x : Space => gg s (‖x‖^2))]
  simp only [gg,integral_div,show ∀ r:ℝ, -r/s= -s⁻¹*r from fun r => by ring]
  rw [GaussianFourier.integral_rexp_neg_mul_sq_norm (by positivity),div_eq_one_iff_eq (by positivity),sqrt_eq_rpow,← rpow_natCast,← rpow_mul (by positivity)]
  norm_num
def cen (s t : ℝ) (a b : Space) := (t/(s+t))•a+(s/(s+t))•b
lemma Gam {s t} (h : 0< s) (k : 0< t) (a b x) : Ga s a x*Ga t b x=Ga (s+t) a b*Ga (s*t/(s+t)) (cen s t a b) x := by
  simp only [Ga,gg,div_mul_div_comm,← exp_add,← mul_pow]
  --> ⊢ rexp (-‖x - a‖ ^ 2 / s + -‖x - b‖ ^ 2 / t) / (√(π * s) * √(π * t)) ^ 3 = rexp (-‖b - a‖ ^ 2 / (s + t) + -‖x - cen s t a b‖ ^ 2 / (s * t / (s + t))) / (√(π * (s + t)) * √(π * (s * t / (s + t)))) ^ 3
  congr 2
  --> ⊢ -‖x - a‖ ^ 2 / s + -‖x - b‖ ^ 2 / t = -‖b - a‖ ^ 2 / (s + t) + -‖x - cen s t a b‖ ^ 2 / (s * t / (s + t))
  · simp [ns3,cen]; field_simp; ring
  --> ⊢ √(π * s) * √(π * t) = √(π * (s + t)) * √(π * (s * t / (s + t)))
  · rw [← sqrt_mul (by positivity),← sqrt_mul (by positivity)]; congr 1; /-> ⊢ π * s * (π * t) = π * (s + t) * (π * (s * t / (s + t))) -/ field_simp
lemma Gav {s t} (h : 0< s) (k : 0< t) (a b) : HI (fun x => Ga s a x*Ga t b x) (Ga (s+t) a b) :=
  ((Gai (by positivity) _).mul _).to (fun x => (Gam h k a b x).symm) (mul_one _)
def Kf (s : ℝ) (a b : Space) := kk s (‖a-b‖^2)
lemma boysp (x) : 0< boys 0 x := intervalIntegral.intervalIntegral_pos_of_pos (Continuous.intervalIntegrable (by fun_prop) _ _) (fun t => by simp [exp_pos]) one_pos
lemma Kp {s} (h : 0< s) (a b) : 0< Kf s a b := mul_pos (by positivity) (boysp _)
lemma Kc (s a b) : Kf s a b=Kf s b a := by simp [Kf,norm_sub_rev]
lemma gsub {s : ℝ} (h : 0< s) (R d) (S : Set ℝ) (m : MeasurableSet S) (p : S ⊆ Ioi 0) : ∫ u in (fun t => s/t^2-d) '' S, π*gg (d+u) R=2/√(π*s)*∫ t in S, exp (-(R/s)*t^2) := by
  rw [integral_image_eq_integral_abs_deriv_smul m (f':=fun t => -(2*s/t^3)),← integral_const_mul]
  --> ⊢ ∫ (x : ℝ) in S, |(-(2 * s / x ^ 3))| • (π * gg (d + (s / x ^ 2 - d)) R) = ∫ (a : ℝ) in S, 2 / √(π * s) * rexp (-(R / s) * a ^ 2)
  · refine setIntegral_congr_fun m fun t k => ?_
    --> t : ℝ;  k : t ∈ S
    --> ⊢ |(-(2 * s / t ^ 3))| • (π * gg (d + (s / t ^ 2 - d)) R) = 2 / √(π * s) * rexp (-(R / s) * t ^ 2)
    have k : 0< t := p k
    simp only [add_sub_cancel,gg,smul_eq_mul,abs_neg]
    --> ⊢ |2 * s / t ^ 3| * (π * (rexp (-R / (s / t ^ 2)) / √(π * (s / t ^ 2)) ^ 3)) = …
    rw [abs_of_pos (by positivity),← mul_div_assoc π s,sqrt_div (by positivity),sqrt_sq k.le,show -R/(s/t^2)= -(R/s)*t^2 by field_simp]
    --> ⊢ 2 * s / t ^ 3 * (π * (rexp (-(R / s) * t ^ 2) / (√(π * s) / t) ^ 3)) = 2 / √(π * s) * rexp (-(R / s) * t ^ 2)
    have e := sq_sqrt (show 0≤π*s by positivity)
    --> e : √(π * s) ^ 2 = π * s
    have : 0<√(π*s) := by positivity
    generalize √(π*s)=w at *
    --> w : ℝ;  e : w ^ 2 = π * s;  this : 0 < w
    --> ⊢ 2 * s / t ^ 3 * (π * (rexp (-(R / s) * t ^ 2) / (w / t) ^ 3)) = 2 / w * rexp (-(R / s) * t ^ 2)
    field_simp; /-> ⊢ s * π = w ^ 2 -/ linarith
  --> ⊢ ∀ x ∈ S, HasDerivWithinAt (fun t => s / t ^ 2 - d) (-(2 * s / x ^ 3)) S x
  · intro t k
    --> t : ℝ;  k : t ∈ S  ⊢ HasDerivWithinAt (fun t => s / t ^ 2 - d) (-(2 * s / t ^ 3)) S t
    have k : 0< t := p k
    exact ((((hasDerivAt_const t s).div (hasDerivAt_pow 2 t) (by positivity)).sub_const d).congr_deriv (by simp; field_simp)).hasDerivWithinAt
  --> ⊢ InjOn (fun t => s / t ^ 2 - d) S
  · intro a k b l e
    --> a : ℝ;  k : a ∈ S;  b : ℝ;  l : b ∈ S;  e : (fun t => s / t ^ 2 - d) a = (fun t => s / t ^ 2 - d) b
    --> ⊢ a = b
    have k : 0< a := p k
    have l : 0< b := p l
    simp only [sub_left_inj] at e; field_simp at e; /-> e : b ^ 2 = a ^ 2 -/ nlinarith
lemma Ki {s} (h : 0< s) (a b) : ∫ u in Ioi 0, π*Ga (s+u) b a=Kf s a b := by
  have e : (fun t => s/t^2-s) '' Ioo 0 1=Ioi 0 := by
    ext u; constructor
    --> u : ℝ  ⊢ u ∈ (fun t => s / t ^ 2 - s) '' Ioo 0 1 → u ∈ Ioi 0
    · rintro ⟨t,⟨k,l⟩,rfl⟩
      --> t : ℝ;  k : 0 < t;  l : t < 1  ⊢ (fun t => s / t ^ 2 - s) t ∈ Ioi 0
      simp only [mem_Ioi,sub_pos]; rw [lt_div_iff₀ (by positivity)]; /-> ⊢ s * t ^ 2 < s -/ exact mul_lt_of_lt_one_right h (by nlinarith)
    --> u : ℝ  ⊢ u ∈ Ioi 0 → u ∈ (fun t => s / t ^ 2 - s) '' Ioo 0 1
    · intro (k : 0< u)
      --> k : 0 < u
      refine ⟨√(s/(s+u)),⟨by positivity,?_⟩,?_⟩
      --> ⊢ √(s / (s + u)) < 1
      · rw [sqrt_lt' one_pos,div_lt_iff₀ (by positivity)]; /-> ⊢ s < 1 ^ 2 * (s + u) -/ linarith
      --> ⊢ (fun t => s / t ^ 2 - s) √(s / (s + u)) = u
      · simp only; rw [sq_sqrt (by positivity)]; field_simp; /-> ⊢ s + u - s = u -/ ring
  unfold Ga
  --> ⊢ ∫ (u : ℝ) in Ioi 0, π * gg (s + u) (‖a - b‖ ^ 2) = Kf s a b
  rw [← e,gsub h _ _ _ measurableSet_Ioo fun _ k => k.1]
  --> ⊢ 2 / √(π * s) * ∫ (t : ℝ) in Ioo 0 1, rexp (-(‖a - b‖ ^ 2 / s) * t ^ 2) = Kf s a b
  simp [Kf,kk,boys,intervalIntegral.integral_of_le,integral_Ioc_eq_integral_Ioo]
lemma Ki0 (a b : Space) : ∫ u in Ioi 0, π*Ga (0+u) b a=1/‖a-b‖ := by
  have e : (fun t : ℝ => 1/t^2-0) '' Ioi 0=Ioi 0 := by
    ext u; constructor
    --> u : ℝ  ⊢ u ∈ (fun t => 1 / t ^ 2 - 0) '' Ioi 0 → u ∈ Ioi 0
    · rintro ⟨t,(k : 0< t),rfl⟩; simp only [mem_Ioi,sub_zero]; /-> t : ℝ;  k : 0 < t  ⊢ 0 < 1 / t ^ 2 -/ positivity
    --> u : ℝ  ⊢ u ∈ Ioi 0 → u ∈ (fun t => 1 / t ^ 2 - 0) '' Ioi 0
    · intro (k : 0< u)
      --> k : 0 < u
      exact ⟨(√u)⁻¹,by simpa,by simp [k.le]⟩
  unfold Ga
  --> ⊢ ∫ (u : ℝ) in Ioi 0, π * gg (0 + u) (‖a - b‖ ^ 2) = 1 / ‖a - b‖
  rw [← e,gsub one_pos _ _ _ measurableSet_Ioi le_rfl,integral_gaussian_Ioi]
  --> ⊢ 2 / √(π * 1) * (√(π / (‖a - b‖ ^ 2 / 1)) / 2) = 1 / ‖a - b‖
  simp [sqrt_div pi_pos.le]; /-> ⊢ √π / ‖a - b‖ / √π = ‖a - b‖⁻¹ -/ field_simp
lemma KI {s} (h : 0< s) (a b) : IntegrableOn (fun u => π*Ga (s+u) b a) (Ioi 0) := Integrable.of_integral_ne_zero (by rw [Ki h]; /-> ⊢ Kf s a b ≠ 0 -/ exact (Kp h a b).ne')
lemma Kconv {s t} (h : 0< s) (k : 0≤ t) (a b) : HI (fun x => Ga s a x*∫ u in Ioi 0, π*Ga (t+u) b x) (Kf (s+t) a b) := by
  have H : ∀ᵐ u ∂volume.restrict (Ioi (0:ℝ)), HI (fun x => Ga s a x*(π*Ga (t+u) b x)) (π*Ga (s+t+u) b a) := by
    filter_upwards [ae_restrict_mem measurableSet_Ioi] with u (l : 0< u)
    --> u : ℝ;  l : 0 < u
    exact ((Gav h (show 0< t+u by positivity) a b).mul π).to (fun x => by ring) (by rw [Gac,add_assoc])
  refine .ne ?_ (Kp (by positivity) _ _).ne'
  --> ⊢ ∫ (x : Space), Ga s a x * ∫ (u : ℝ) in Ioi 0, π * Ga (t + u) b x = Kf (s + t) a b
  simp only [← integral_const_mul (Ga s a _)]
  --> ⊢ ∫ (x : Space), ∫ (a_1 : ℝ) in Ioi 0, Ga s a x * (π * Ga (t + a_1) b x) = Kf (s + t) a b
  rw [← integral_integral_swap,integral_congr_ae (H.mono fun _ h => h.2),Ki (by positivity)]
  --> ⊢ Integrable (uncurry fun a_1 x => Ga s a x * (π * Ga (t + a_1) b x)) ((volume.restrict (Ioi 0)).prod volume)
  refine (integrable_prod_iff (Measurable.aestronglyMeasurable (by unfold uncurry Ga gg; fun_prop))).2 ⟨H.mono fun _ h => h.1,(KI (show 0< s+t by positivity) a b).congr (H.mono fun u h => ?_)⟩
  --> u : ℝ;  h : HI (fun x => Ga s a x * (π * Ga (t + u) b x)) (π * Ga (s + t + u) b a)
  --> ⊢ (fun u => π * Ga (s + t + u) b a) u = (fun x => ∫ (y : Space), ‖uncurry (fun a_1 x => Ga s a x * (π * Ga (t + a_1) b x)) (x, y)‖) u
  simp only [uncurry,norm_mul,norm_of_nonneg (Ga0 _ _ _),norm_of_nonneg pi_pos.le,h.2]
lemma Gc1 {s} (h : 0< s) (a b) : HI (fun x => Ga s a x*(1/‖x-b‖)) (Kf s a b) := by simpa only [Ki0,add_zero] using Kconv h le_rfl a b
lemma Gc2 {s t} (h : 0< s) (k : 0< t) (a b) : HI (fun x => Ga s a x*Kf t x b) (Kf (s+t) a b) := by simpa only [Ki k] using Kconv h k.le a b
lemma Kle {s} (h : 0< s) {a b} (k : a≠b) : Kf s a b≤1/‖a-b‖ := by
  have i : IntegrableOn (fun u => π*Ga (0+u) b a) (Ioi 0) := Integrable.of_integral_ne_zero (by rw [Ki0]; /-> ⊢ 1 / ‖a - b‖ ≠ 0 -/ simpa [sub_eq_zero])
  rw [← Ki h,← Ki0]
  --> ⊢ ∫ (u : ℝ) in Ioi 0, π * Ga (s + u) b a ≤ ∫ (u : ℝ) in Ioi 0, π * Ga (0 + u) b a
  simp only [zero_add] at *
  --> i : IntegrableOn (fun u => π * Ga u b a) (Ioi 0) volume
  --> ⊢ ∫ (u : ℝ) in Ioi 0, π * Ga (s + u) b a ≤ ∫ (u : ℝ) in Ioi 0, π * Ga u b a
  have := (measurePreserving_add_left volume s).setIntegral_preimage_emb (measurableEmbedding_addLeft s) (fun u => π*Ga u b a) (Ioi s)
  --> this : ∫ (x : ℝ) in (fun x => s + x) ⁻¹' Ioi s, π * Ga (s + x) b a = ∫ (y : ℝ) in Ioi s, π * Ga y b a
  simp only [preimage_const_add_Ioi,sub_self] at this
  --> this : ∫ (x : ℝ) in Ioi 0, π * Ga (s + x) b a = ∫ (y : ℝ) in Ioi s, π * Ga y b a
  rw [this]
  --> ⊢ ∫ (y : ℝ) in Ioi s, π * Ga y b a ≤ ∫ (u : ℝ) in Ioi 0, π * Ga u b a
  exact setIntegral_mono_set i (.of_forall fun u => mul_nonneg pi_pos.le (Ga0 _ _ _)) (Ioi_subset_Ioi h.le).eventuallyLE
lemma Kpsd {ι} [Fintype ι] (q s : ι → ℝ) (c : ι → Space) (h : ∀ i, 0< s i) : 0≤∑ i, ∑ j, q i*q j*Kf (s i+s j) (c i) (c j) := by
  simp only [← Ki (add_pos (h _) (h _)),← integral_const_mul (q _*q _),← Fintype.sum_prod_type']
  --> ⊢ 0 ≤ ∑ x, ∫ (a : ℝ) in Ioi 0, q x.1 * q x.2 * (π * Ga (s x.1 + s x.2 + a) (c x.2) (c x.1))
  rw [← integral_finsetSum _ fun i _ => (KI (add_pos (h _) (h _)) _ _).const_mul _]
  --> ⊢ 0 ≤ ∫ (a : ℝ) in Ioi 0, ∑ i, q i.1 * q i.2 * (π * Ga (s i.1 + s i.2 + a) (c i.2) (c i.1))
  refine setIntegral_nonneg measurableSet_Ioi fun u (k : 0< u) => ?_
  --> u : ℝ;  k : 0 < u  ⊢ 0 ≤ ∑ i, q i.1 * q i.2 * (π * Ga (s i.1 + s i.2 + u) (c i.2) (c i.1))
  have p i : 0< s i+u/2 := by linarith [h i]
  refine HI.nn (HI.sum (f:=fun (i : ι×ι) x => π*((q i.1*Ga (s i.1+u/2) (c i.1) x)*(q i.2*Ga (s i.2+u/2) (c i.2) x))) fun i _ => ?_) fun x => ?_
  --> i : ι × ι;  x✝ : i ∈ Finset.univ
  --> ⊢ HI (fun x => π * (q i.1 * Ga (s i.1 + u / 2) (c i.1) x * (q i.2 * Ga (s i.2 + u / 2) (c i.2) x))) (q i.1 * q i.2 * …)
  · exact ((Gav (p i.1) (p i.2) (c i.1) (c i.2)).mul (π*q i.1*q i.2)).to (fun x => by ring) (by rw [Gac]; /-> ⊢ π * q i.1 * q i.2 * Ga (s i.1 + u / 2 + (s i.2 + u / 2)) (c i.2) (c i.1) = q i.1 * q i.2 * … -/ ring_nf)
  --> x : Space
  --> ⊢ 0 ≤ ∑ i, π * (q i.1 * Ga (s i.1 + u / 2) (c i.1) x * (q i.2 * Ga (s i.2 + u / 2) (c i.2) x))
  · simp only [Fintype.sum_prod_type,← Finset.mul_sum,← Finset.sum_mul]; /-> ⊢ 0 ≤ π * ((∑ i, q i * Ga (s i + u / 2) (c i) x) * ∑ i, q i * Ga (s i + u / 2) (c i) x) -/ exact mul_nonneg pi_pos.le (mul_self_nonneg _)
lemma ktan (s R Q) : kk s Q-kd s Q*(R-Q)≤ kk s R := by
  have : boys 0 (Q/s)-(R-Q)/s*boys 1 (Q/s)≤ boys 0 (R/s) := by
    unfold boys
    rw [← intervalIntegral.integral_const_mul,← intervalIntegral.integral_sub]
    refine intervalIntegral.integral_mono zero_le_one ?_ ?_ fun t => ?_
    rotate_left 2
    --> t : ℝ
    --> ⊢ t ^ (2 * 0) * rexp (-(Q / s) * t ^ 2) - (R - Q) / s * (t ^ (2 * 1) * rexp (-(Q / s) * t ^ 2)) ≤ …
    · simp only
      rw [show -(R/s)*t^2= -(Q/s)*t^2+(-(R-Q)/s*t^2) by ring,exp_add]
      --> ⊢ … ≤ t ^ (2 * 0) * (rexp (-(Q / s) * t ^ 2) * rexp (-(R - Q) / s * t ^ 2))
      linear_combination exp (-(Q/s)*t^2)*add_one_le_exp (-(R-Q)/s*t^2)
    --> ⊢ IntervalIntegrable (fun t => t ^ (2 * 0) * rexp (-(Q / s) * t ^ 2)) volume 0 1
    all_goals exact Continuous.intervalIntegrable (by fun_prop) _ _
  unfold kk kd; /-> ⊢ 2 / √(π * s) * boys 0 (Q / s) - 2 / √(π * s) * boys 1 (Q / s) / s * (R - Q) ≤ 2 / √(π * s) * boys 0 (R / s) -/ linear_combination 2/√(π*s)*this
lemma kd0 {s} (h : 0< s) (R) : 0≤ kd s R := by
  have : 0≤ boys 1 (R/s) := intervalIntegral.integral_nonneg zero_le_one fun t k => by positivity [k.1]
  unfold kd; positivity
@[fun_prop] lemma kkc (s) : Continuous (kk s) := by unfold kk boys; fun_prop
def ev (k : Fin 3) : Space := EuclideanSpace.single k 1
def eV (i : Fin 9) (k : Fin 3) : X9 := Pi.single i (ev k)
def zp (z : ℝ) : Space := !₂[0,0,z]
def Dv {E : Type} [NormedAddCommGroup E] [NormedSpace ℝ E] (v : E) (f : E → ℝ) (x : E) := fderiv ℝ f x v
section
variable {E : Type} [NormedAddCommGroup E] [NormedSpace ℝ E] {f g : E → ℝ}
lemma Dl (h : Differentiable ℝ f) (v x : E) : HasDerivAt (fun t : ℝ => f (x+t•v)) (Dv v f x) 0 := (h x).hasFDerivAt.hasLineDerivAt v
lemma De (h : Differentiable ℝ f) {v x : E} {d} (k : HasDerivAt (fun t : ℝ => f (x+t•v)) d 0) : Dv v f x=d := (Dl h v x).unique k
lemma Dm (h : Differentiable ℝ f) (k : Differentiable ℝ g) (v x : E) : Dv v (fun x => f x*g x) x=Dv v f x*g x+f x*Dv v g x :=
  De (h.mul k) (((Dl h v x).mul (Dl k v x)).congr_deriv (by simp))
abbrev Sm (f : E → ℝ) := ContDiff ℝ (⊤:ℕ∞) f
lemma Sm.d (h : Sm f) : Differentiable ℝ f := ContDiff.differentiable h (by simp)
lemma Sm.c (h : Sm f) (v) : Continuous (Dv v f) := (ContDiff.continuous_fderiv h (by simp)).clm_apply continuous_const
lemma Dz {x} (h : x ∉ tsupport f) (v) : Dv v f x=0 := by simp [Dv,fderiv_of_notMem_tsupport ℝ h]
end
lemma eVa (x : X9) (i k) (t : ℝ) : x+t•eV i k=update x i (x i+t•ev k) := by
  funext j; /-> j : Fin 9  ⊢ (x + t • eV i k) j = update x i (x i + t • ev k) j -/ by_cases h : j=i <;> simp [eV,h]
lemma Dprod {f : Fin 9 → Space → ℝ} (h : ∀ i, Sm (f i)) (i k x) : HasDerivAt (fun t : ℝ => ∏ j, f j ((x+t•eV i k : X9) j)) (∏ j, (if j=i then Dv (ev k) (f j) (x j) else f j (x j))) 0 := by
  simp only [eVa,Fin.prod_univ_succAbove _ i,update_self,update_of_ne (Fin.succAbove_ne _ _),Fin.succAbove_ne,if_true,if_false]
  --> ⊢ HasDerivAt (fun t => f i (x i + t • ev k) * ∏ x_1, f (i.succAbove x_1) (x (i.succAbove x_1))) (Dv (ev k) (f i) (x i) * ∏ x_1, f (i.succAbove x_1) (x (i.succAbove x_1))) 0
  exact (Dl (h i).d _ _).mul_const _
def spl (i : Fin 9) : Space×(Fin 8 → Space) ≃ᵐ X9 := (MeasurableEquiv.piFinSuccAbove (fun _ => Space) i).symm
lemma splm (i) : MeasurePreserving (spl i) := (volume_preserving_piFinSuccAbove (fun _ => Space) i).symm
lemma spla (i p) : spl i p=Fin.insertNth (α:=fun _ => Space) i p.1 p.2 := rfl
lemma HI.pi {α : Type} [MeasureSpace α] [SigmaFinite (volume : Measure α)] {n} {f : Fin n → α → ℝ} {a : Fin n → ℝ} (h : ∀ i, HI (f i) (a i)) : HI (fun x : Fin n → α => ∏ i, f i (x i)) (∏ i, a i) := …  -- left out, as it's much like another proof
lemma HI.pi1 {n} {f : Fin n → Space → ℝ} {a : Fin n → ℝ} (h : ∀ i, HI (f i) (a i)) (j) {w : Space → ℝ} {b} (k : HI (fun x => f j x*w x) b) : HI (fun x : Fin n → Space => (∏ i, f i (x i))*w (x j)) (∏ i, if i=j then b else a i) := by
  refine (HI.pi (f:=fun i x => f i x*if i=j then w x else 1) fun i => ?_).to (fun x => by rw [Finset.prod_mul_distrib]; simp) rfl
  --> i : Fin n  ⊢ HI (fun x => f i x * if i = j then w x else 1) (if i = j then b else a i)
  by_cases e : i=j <;> simp [e,k,h]
lemma pite {n} (j : Fin n) (b : ℝ) (a : Fin n → ℝ) : (∏ i, if i=j then b else a i)=b*∏ i, if i=j then 1 else a i := by
  simp [Finset.prod_ite,Finset.filter_eq']
def EI (f g : Space → ℝ) (c) := HI (fun p : Space×Space => f p.1*g p.2*(1/‖p.1-p.2‖)) c
lemma Gee {s t} (h : 0< s) (k : 0< t) (a b) : EI (Ga s a) (Ga t b) (Kf (s+t) a b) :=
  ton (by unfold Ga gg; fun_prop) (fun x => by unfold Ga gg; positivity) (fun x => ((Gc1 k b x).mul (Ga s a x)).to (fun y => by rw [norm_sub_rev,mul_assoc]) (by rw [Kc])) (Gc2 h k a b)
lemma HI.pi3 {α : Type} [MeasureSpace α] [SigmaFinite (volume : Measure α)] (w : α → α → ℝ) {n} {f : Fin (n+2) → α → ℝ} {a : Fin (n+2) → ℝ} (h : ∀ i, HI (f i) (a i)) {i j} (e : j≠i) {b} (k : HI (fun p : α×α => f i p.1*f j p.2*w p.1 p.2) b) : HI (fun x : Fin (n+2) → α => (∏ l, f l (x l))*w (x i) (x j)) (b*∏ l, if l=i ∨ l=j then 1 else a l) := by
  obtain ⟨j,rfl⟩ := Fin.exists_succAbove_eq e
  --> j : Fin (n + 1);  e : i.succAbove j ≠ i
  --> k : HI (fun p => f i p.1 * f (i.succAbove j) p.2 * w p.1 p.2) b
  --> ⊢ HI (fun x => (∏ l, f l (x l)) * w (x i) (x (i.succAbove j))) (b * ∏ l, if l = i ∨ l = i.succAbove j then 1 else a l)
  have r := HI.pi fun l => h (i.succAbove (j.succAbove l))
  --> r : HI (fun x => ∏ i_1, f (i.succAbove (j.succAbove i_1)) (x i_1)) (∏ i_1, a (i.succAbove (j.succAbove i_1)))
  have m := (MeasurePreserving.id (volume : Measure α)).prod (volume_preserving_piFinSuccAbove (fun _ => α) j).symm
  --> m : MeasurePreserving (Prod.map id ⇑(MeasurableEquiv.piFinSuccAbove (fun x => α) j).symm) (volume.prod volume) (volume.prod volume)
  apply (HI.mp _ (volume_preserving_piFinSuccAbove (fun _ => α) i).symm).1
  --> ⊢ HI (fun x => (∏ l, f l ((MeasurableEquiv.piFinSuccAbove (fun x => α) i).symm x l)) * w ((MeasurableEquiv.piFinSuccAbove (fun x => α) i).symm x i) ((MeasurableEquiv.piFinSuccAbove (fun x => α) i).symm x (i.succAbove j))) …
  apply (HI.mp ((MeasurableEquiv.refl α).prodCongr (MeasurableEquiv.piFinSuccAbove (fun _ => α) j).symm) m).1
  --> ⊢ HI (fun x => (∏ l, f l (… (((MeasurableEquiv.refl α).prodCongr (MeasurableEquiv.piFinSuccAbove (fun x => α) j).symm) x) l)) * w (… (((MeasurableEquiv.refl α).prodCongr (MeasurableEquiv.piFinSuccAbove (fun x => α) j).symm) x) i) (… (((MeasurableEquiv.refl α).prodCongr (MeasurableEquiv.piFinSuccAbove (fun x => α) j).symm) x) (i.succAbove j))) …
  apply (HI.mp _ volume_preserving_prodAssoc).1
  --> ⊢ HI (fun x => (∏ l, f l (… (… (MeasurableEquiv.prodAssoc x)) l)) * w (… (… (MeasurableEquiv.prodAssoc x)) i) (… (… (MeasurableEquiv.prodAssoc x)) (i.succAbove j))) …
  refine HI.to ⟨k.1.mul_prod r.1,integral_prod_mul (fun p : α×α => f i p.1*f (i.succAbove j) p.2*w p.1 p.2) (fun x : Fin n → α => ∏ l, f (i.succAbove (j.succAbove l)) (x l))⟩ (fun x => ?_) ?_
  --> x : (α × α) × (Fin n → α)
  --> ⊢ f i x.1.1 * f (i.succAbove j) x.1.2 * w x.1.1 x.1.2 * ∏ i_1, f (i.succAbove (j.succAbove i_1)) (x.2 i_1) = …
  · simp only [Fin.prod_univ_succAbove _ i,Fin.prod_univ_succAbove _ j]
    simp [MeasurableEquiv.prodCongr,MeasurableEquiv.prodAssoc,Fin.insertNthEquiv]; /-> ⊢ … = f i x.1.1 * (f (i.succAbove j) x.1.2 * ∏ i_1, f (i.succAbove (j.succAbove i_1)) (x.2 i_1)) * w x.1.1 x.1.2 -/ ring
  --> ⊢ (∫ (x : α × α), f i x.1 * f (i.succAbove j) x.2 * w x.1 x.2 ∂volume) * ∫ (y : Fin n → α), ∏ l, f (i.succAbove (j.succAbove l)) (y l) ∂volume = b * …
  · rw [k.2,r.2,Fin.prod_univ_succAbove _ i,Fin.prod_univ_succAbove _ j]; /-> ⊢ b * ∏ i_1, a (i.succAbove (j.succAbove i_1)) = b * ((if i = i ∨ i = i.succAbove j then 1 else a i) * ((if i.succAbove j = i ∨ i.succAbove j = i.succAbove j then 1 else a (i.succAbove j)) * ∏ i_1, if i.succAbove (j.succAbove i_1) = i ∨ i.succAbove (j.succAbove i_1) = i.succAbove j then 1 else a (i.succAbove (j.succAbove i_1)))) -/ simp
lemma HI.pi2 {n} {f : Fin (n+2) → Space → ℝ} {a : Fin (n+2) → ℝ} (h : ∀ i, HI (f i) (a i)) {i j} (e : j≠i) {b} (k : EI (f i) (f j) b) : HI (fun x : Fin (n+2) → Space => (∏ l, f l (x l))*(1/‖x i-x j‖)) (b*∏ l, if l=i ∨ l=j then 1 else a l) := HI.pi3 (fun x y : Space => 1/‖x-y‖) h e k
lemma stri (f : Fin 9 → Fin 9 → ℝ) (h : ∀ i j, f i j=f j i) : ∑ i, ∑ j, f i j=2*∑ i, ∑ j ∈ Finset.Iio i, f i j+∑ i, f i i := by
  have e i j : f i j=(if j < i then f i j else 0)+(if i< j then f j i else 0)+if i=j then f i j else 0 := by grind
  rw [Finset.sum_congr rfl fun i _ => Finset.sum_congr rfl fun j _ => e i j]
  --> ⊢ ∑ i, ∑ j, (((if j < i then f i j else 0) + if i < j then f j i else 0) + if i = j then f i j else 0) = …
  simp only [Finset.sum_add_distrib]
  --> ⊢ (((∑ x, ∑ x_1, if x_1 < x then f x x_1 else 0) + ∑ x, ∑ x_1, if x < x_1 then f x_1 x else 0) + ∑ x, ∑ x_1, if x = x_1 then f x x_1 else 0) = …
  rw [Finset.sum_comm (f:=fun i j => if i< j then f j i else 0)]
  --> ⊢ ((… + ∑ y, ∑ x, if x < y then f y x else 0) + …) = …
  simp [← Finset.sum_filter,Finset.filter_gt_eq_Iio,two_mul,Finset.filter_eq]
def Mo (t : ℝ) := molecule 9 5 [(7,zp 0),(3,zp t)]
lemma zpn (t) : ‖zp 0-zp t‖=|t| := by rw [← sq_eq_sq₀ (by positivity) (by positivity),ns3]; /-> ⊢ (zp 0 - zp t).ofLp 0 ^ 2 + (zp 0 - zp t).ofLp 1 ^ 2 + (zp 0 - zp t).ofLp 2 ^ 2 = |t| ^ 2 -/ simp [zp]
def Vp (t : ℝ) (x : X9) := ∑ i, (∑ j ∈ Finset.Iio i, 1/‖x i-x j‖-(7*(1/‖x i-zp 0‖)+3*(1/‖x i-zp t‖)))+21/t
def Tk (ψ : X9 → ℝ) (x : X9) := ∑ i, ∑ k, Dv (eV i k) ψ x^2
def En (t) (ψ : X9 → ℝ) := ∫ x, (Tk ψ x/2+Vp t x*ψ x^2)
def St (ψ : X9 → ℝ) := ContDiff ℝ (⊤ : ℕ∞) ψ ∧ HasCompactSupport ψ ∧ Pauli 5 ψ ∧ ∫ x, ψ x^2=1
lemma gen1 (l) : (molecule 9 5 l).IsState=St := rfl
lemma gen2 (N l ψ) : (molecule N 5 l).energy ψ=∫ x, ((∑ i, ∑ k, Dv (Pi.single i (ev k)) ψ x^2)/2+(coulomb l x+nuclearRepulsion l)*ψ x^2) := by
  simp only [Particles.energy,molecule,kinetic,mul_one,Finset.sum_div,Dv,ev]
lemma gen3 {N} (a b c d) (x : Fin N → Space) : coulomb [(a,b),(c,d)] x+nuclearRepulsion [(a,b),(c,d)]=∑ i, (∑ j ∈ Finset.Iio i, 1/‖x i-x j‖-(a*(1/‖x i-b‖)+c*(1/‖x i-d‖)))+a*c/‖b-d‖ := by
  simp [coulomb,nuclearRepulsion,div_eq_mul_inv]
lemma curv {t} (h : 0< t) : curve t=sInf (En t '' {ψ | St ψ}) := by
  have : (molecule 9 5 [(7,zp 0),(3,zp t)]).energy=En t := by
    funext ψ
    --> ψ : (Fin 9 → Space) → ℝ  ⊢ (molecule 9 5 [(7, zp 0), (3, zp t)]).energy ψ = En t ψ
    rw [gen2,En]; refine congrArg _ (funext fun x => ?_)
    --> x : Fin 9 → Space
    --> ⊢ (∑ i, ∑ k, Dv (Pi.single i (ev k)) ψ x ^ 2) / 2 + (coulomb [(7, zp 0), (3, zp t)] x + nuclearRepulsion [(7, zp 0), (3, zp t)]) * ψ x ^ 2 = Tk ψ x / 2 + Vp t x * ψ x ^ 2
    rw [gen3,zpn,abs_of_pos h,show (7:ℝ)*3=21 by norm_num,Vp]; /-> ⊢ … + (∑ i, (∑ j < i, 1 / ‖x i - x j‖ - (7 * (1 / ‖x i - zp 0‖) + 3 * (1 / ‖x i - zp t‖))) + 21 / t) * ψ x ^ 2 = Tk ψ x / 2 + (∑ i, (∑ j < i, 1 / ‖x i - x j‖ - (7 * (1 / ‖x i - zp 0‖) + 3 * (1 / ‖x i - zp t‖))) + 21 / t) * ψ x ^ 2 -/ rfl
  rw [← this,curve,Particles.groundEnergy,gen1,zp,zp]
lemma Gsm (s a) : Sm (Ga s a) := (((contDiff_id.sub contDiff_const).norm_sq ℝ).neg.div_const s).exp.div_const _
lemma GD (s a k x) : Dv (ev k) (Ga s a) x= -2*(x k-a k)/s*Ga s a x := by
  refine De (Gsm s a).d ((((((((hasDerivAt_id (0:ℝ)).smul_const (ev k)).const_add x).sub_const a).norm_sq.neg.div_const s).exp).div_const _).congr_deriv ?_)
  --> ⊢ rexp ((-fun x_1 => ‖x + id x_1 • ev k - a‖ ^ 2) 0 / s) * (-(2 * inner ℝ (x + id 0 • ev k - a) (1 • ev k)) / s) / √(π * s) ^ 3 = …
  simp [Ga,gg,ev,EuclideanSpace.inner_single_right]; /-> ⊢ rexp (-‖x - a‖ ^ 2 / s) * (-(2 * (x.ofLp k - a.ofLp k)) / s) / √(π * s) ^ 3 = -(2 * (x.ofLp k - a.ofLp k)) / s * (rexp (-‖x - a‖ ^ 2 / s) / √(π * s) ^ 3) -/ ring
lemma g1 {s} (h : 0< s) (m a b : ℝ) : HI (fun x : ℝ => exp (-(x-m)^2/s)/√(π*s)*((x-a)*(x-b))) (s/2+(m-a)*(m-b)) ∧ HI (fun x : ℝ => exp (-(x-m)^2/s)/√(π*s)) 1 := by
  have I (n : ℕ) : Integrable fun x : ℝ => x^n*exp (-s⁻¹*x^2) := by simpa using integrable_rpow_mul_exp_neg_mul_sq (inv_pos.2 h) (s:=n) (by linarith [n.cast_nonneg (α:=ℝ)])
  have z : HI (fun x : ℝ => exp (-s⁻¹*x^2)) √(π*s) := ⟨by simpa using I 0,by rw [integral_gaussian]; /-> ⊢ √(π / s⁻¹) = √(π * s) -/ simp⟩
  have d (n : ℕ) : HI (fun x : ℝ => n*(x^(n-1)*exp (-s⁻¹*x^2))-2/s*(x^(n+1)*exp (-s⁻¹*x^2))) 0 := by
    have i := ((I (n-1)).const_mul n).sub ((I (n+1)).const_mul (2/s))
    --> i : Integrable ((fun x => ↑n * (x ^ (n - 1) * rexp (-s⁻¹ * x ^ 2))) - fun x => 2 / s * (x ^ (n + 1) * rexp (-s⁻¹ * x ^ 2))) volume
    exact ⟨i,integral_eq_zero_of_hasDerivAt_of_integrable (fun x => ((hasDerivAt_pow n x).mul ((hasDerivAt_pow 2 x).const_mul (-s⁻¹)).exp).congr_deriv (by simp; ring)) i (I n)⟩
  have p : 0<√(π*s) := by positivity
  simp only [show ∀ r:ℝ, -r/s= -s⁻¹*r from fun r => by ring]
  --> ⊢ HI (fun x => rexp (-s⁻¹ * (x - m) ^ 2) / √(π * s) * ((x - a) * (x - b))) (s / 2 + (m - a) * (m - b)) ∧ HI (fun x => rexp (-s⁻¹ * (x - m) ^ 2) / √(π * s)) 1
  generalize √(π*s)=w at *
  --> w : ℝ;  z : HI (fun x => rexp (-s⁻¹ * x ^ 2)) w;  p : 0 < w
  --> ⊢ HI (fun x => rexp (-s⁻¹ * (x - m) ^ 2) / w * ((x - a) * (x - b))) (s / 2 + (m - a) * (m - b)) ∧ HI (fun x => rexp (-s⁻¹ * (x - m) ^ 2) / w) 1
  constructor <;> apply (HI.mp (MeasurableEquiv.addRight m) (measurePreserving_add_right _ m)).1
  --> ⊢ HI (fun x => rexp (-s⁻¹ * ((MeasurableEquiv.addRight m) x - m) ^ 2) / w * (((MeasurableEquiv.addRight m) x - a) * ((MeasurableEquiv.addRight m) x - b))) (s / 2 + (m - a) * (m - b))
  · exact ((((z.mul (s/2+(m-a)*(m-b))).sub ((d 1).mul (s/2))).sub ((d 0).mul (s/2*(2*m-a-b)))).mul w⁻¹).to (fun x => by simp; field_simp; ring) (by simp; /-> ⊢ w⁻¹ * ((s / 2 + (m - a) * (m - b)) * w) = s / 2 + (m - a) * (m - b) -/ field_simp)
  --> ⊢ HI (fun x => rexp (-s⁻¹ * ((MeasurableEquiv.addRight m) x - m) ^ 2) / w) 1
  · exact (z.mul w⁻¹).to (fun x => by simp; ring) (by field_simp)
lemma g3 {s} (h : 0< s) (m : Space) (a b k) : HI (fun x => Ga s m x*((x k-a)*(x k-b))) (s/2+(m k-a)*(m k-b)) := by
  apply (HI.mp (MeasurableEquiv.toLp 2 (Fin 3 → ℝ)) (PiLp.volume_preserving_toLp _)).1
  --> ⊢ HI (fun x => Ga s m ((MeasurableEquiv.toLp 2 (Fin 3 → ℝ)) x) * ((((MeasurableEquiv.toLp 2 (Fin 3 → ℝ)) x).ofLp k - a) * (((MeasurableEquiv.toLp 2 (Fin 3 → ℝ)) x).ofLp k - b))) …
  let f (i) (x : ℝ) := exp (-(x-m i)^2/s)/√(π*s)*if i=k then (x-a)*(x-b) else 1
  have H i : HI (f i) (if i=k then s/2+(m i-a)*(m i-b) else 1) := by
    by_cases e : i=k <;> simp only [f,e,if_true,if_false,mul_one,g1 h _ a b]
  refine HI.to ⟨Integrable.fintype_prod fun i => (H i).1,integral_fintype_prod_volume_eq_prod f⟩ (fun x => ?_) (by simp [(H _).2])
  --> x : Fin 3 → ℝ  ⊢ ∏ i, f i (x i) = …
  simp only [f]; rw [Finset.prod_mul_distrib,Finset.prod_ite_eq']
  --> ⊢ ((∏ x_1, rexp (-(x x_1 - m.ofLp x_1) ^ 2 / s) / √(π * s)) * if k ∈ Finset.univ then (x k - a) * (x k - b) else 1) = …
  simp [Ga,gg,ns3,Fin.prod_univ_three,add_div,exp_add,-mul_eq_mul_right_iff]; /-> ⊢ rexp (-(x 0 - m.ofLp 0) ^ 2 / s) * rexp (-(x 1 - m.ofLp 1) ^ 2 / s) * rexp (-(x 2 - m.ofLp 2) ^ 2 / s) / √(π * s) ^ 3 * ((x k - a) * (x k - b)) = rexp (-(x 2 - m.ofLp 2) ^ 2 / s) * (rexp (-(x 1 - m.ofLp 1) ^ 2 / s) * rexp (-(x 0 - m.ofLp 0) ^ 2 / s)) / √(π * s) ^ 3 * ((x k - a) * (x k - b)) -/ ring
def bC (a : ℕ) : Space := !₂[bc a 0,bc a 1,bc a 2]
def bG (a) := Ga (bs a) (bC a)
def pC (a b) := cen (bs a) (bs b) (bC a) (bC b)
def lc (c g : ℕ → ℝ) := ∑ a ∈ range nb, c a*g a
def orb (c : ℕ → ℝ) (x) := lc c (bG · x)
def bil (m : ℕ → ℕ → ℝ) (c d) := lc c fun a => lc d (m a)
lemma bilm (c d f g : ℕ → ℝ) : lc c f*lc d g=bil (fun a b => f a*g b) c d := by
  unfold bil lc; rw [Finset.sum_mul]; simp only [Finset.mul_sum]; congr! 2; /-> x✝¹ : ℕ;  a✝¹ : x✝¹ ∈ range nb;  x✝ : ℕ;  a✝ : x✝ ∈ range nb  ⊢ c x✝¹ * f x✝¹ * (d x✝ * g x✝) = c x✝¹ * (d x✝ * (f x✝¹ * g x✝)) -/ ring
lemma bilr (c d m w) : bil m c d*w=bil (fun a b => m a b*w) c d := by simp only [bil,lc,Finset.sum_mul,mul_assoc]
lemma bill (c d m w) : w*bil m c d=bil (fun a b => w*m a b) c d := by simp only [mul_comm w,bilr]
lemma HI.bil {α : Type} [MeasureSpace α] {f : ℕ → ℕ → α → ℝ} {m : ℕ → ℕ → ℝ} (F : Facts) (c d) (h : ∀ a b, 0< bs a → 0< bs b → HI (f a b) (m a b)) : HI (fun x => bil (fun a b => f a b x) c d) (bil m c d) := by
  unfold _root_.bil lc
  --> ⊢ HI (fun x => ∑ a ∈ range nb, c a * (fun a => ∑ a_1 ∈ range nb, d a_1 * (fun a b => f a b x) a a_1) a) (∑ a ∈ range nb, c a * (fun a => ∑ a_1 ∈ range nb, d a_1 * m a a_1) a)
  exact HI.sum fun a k => (HI.sum fun b l => (h a b (F.1.1 a (by simpa using k)) (F.1.1 b (by simpa using l))).mul _).mul _
lemma bGm {a b} (h : 0< bs a) (k : 0< bs b) (x) : bG a x*bG b x=ov a b*Ga (ps a b) (pC a b) x := by
  unfold bG; rw [Gam h k,Gac]; congr 1; /-> ⊢ Ga (bs a + bs b) (bC b) (bC a) = ov a b -/ simp [Ga,ov,ns3,dd,bC,Finset.sum_range_succ]
lemma psp {a b} (h : 0< bs a) (k : 0< bs b) : 0< ps a b := by unfold ps; /-> ⊢ 0 < bs a * bs b / (bs a + bs b) -/ positivity
lemma oS (c) : Sm (orb c) := by unfold orb lc bG; /-> ⊢ Sm fun x => ∑ a ∈ range nb, c a * (fun x_1 => Ga (bs x_1) (bC x_1) x) a -/ exact ContDiff.sum fun a _ => contDiff_const.mul (Gsm _ _)
lemma oO (F : Facts) (c d) : HI (fun x => orb c x*orb d x) (bil ov c d) := by
  simp only [orb,bilm]
  --> ⊢ HI (fun x => bil (fun a b => bG a x * bG b x) c d) (bil ov c d)
  exact HI.bil F _ _ fun a b h k => ((Gai (psp h k) _).mul _).to (fun x => (bGm h k x).symm) (mul_one _)
lemma oN (F : Facts) (c d z) : HI (fun x => orb c x*orb d x*(1/‖x-zp z‖)) (bil (nu z) c d) := by
  simp only [orb,bilm,bilr]
  --> ⊢ HI (fun x => bil (fun a b => bG a x * bG b x * (1 / ‖x - zp z‖)) c d) (bil (nu z) c d)
  exact HI.bil F _ _ fun a b h k => ((Gc1 (psp h k) (pC a b) (zp z)).mul (ov a b)).to (fun x => by rw [bGm h k,mul_assoc]) (by simp [nu,Kf,ns3,pC,cen,pc,bC,zp])
def kik (k : Fin 3) (a b) := 4/bs a/bs b*ov a b*(ps a b/2+(pC a b k-bC a k)*(pC a b k-bC b k))
lemma oK (F : Facts) (c d k) : HI (fun x => Dv (ev k) (orb c) x*Dv (ev k) (orb d) x) (bil (kik k) c d) := by
  have e c x : Dv (ev k) (orb c) x=lc c fun a => Dv (ev k) (bG a) x := De (oS c).d (by unfold orb lc bG; /-> x : Space  ⊢ HasDerivAt (fun t => ∑ a ∈ range nb, c a * (fun x_1 => Ga (bs x_1) (bC x_1) (x + t • ev k)) a) (∑ a ∈ range nb, c a * (fun a => Dv (ev k) (Ga (bs a) (bC a)) x) a) 0 -/ exact HasDerivAt.fun_sum fun a _ => (Dl (Gsm _ _).d _ _).const_mul _)
  simp only [e,bilm]
  --> ⊢ HI (fun x => bil (fun a b => Dv (ev k) (bG a) x * Dv (ev k) (bG b) x) c d) (bil (kik k) c d)
  refine HI.bil F _ _ fun a b h l => ((g3 (psp h l) (pC a b) (bC a k) (bC b k) k).mul _).to (fun x => ?_) rfl
  --> a b : ℕ;  h : 0 < bs a;  l : 0 < bs b;  x : Space
  --> ⊢ 4 / bs a / bs b * ov a b * (Ga (ps a b) (pC a b) x * ((x.ofLp k - (bC a).ofLp k) * (x.ofLp k - (bC b).ofLp k))) = …
  have := bGm h l x
  --> this : bG a x * bG b x = ov a b * Ga (ps a b) (pC a b) x
  simp only [bG,GD] at *
  --> this : Ga (bs a) (bC a) x * Ga (bs b) (bC b) x = ov a b * Ga (ps a b) (pC a b) x
  --> e : ∀ (c : ℕ → ℝ) (x : Space), Dv (ev k) (orb c) x = lc c fun a => -2 * (x.ofLp k - (bC a).ofLp k) / bs a * Ga (bs a) (bC a) x
  --> ⊢ … = -2 * (x.ofLp k - (bC a).ofLp k) / bs a * Ga (bs a) (bC a) x * (-2 * (x.ofLp k - (bC b).ofLp k) / bs b * Ga (bs b) (bC b) x)
  linear_combination -4/bs a/bs b*(x k-bC a k)*(x k-bC b k)*this
lemma oH (F : Facts) (p) : h1 p=(∑ k, bil (kik k) (C2 p) (C2 p))/2-(7*bil (nu 0) (C2 p) (C2 p)+3*bil (nu 2.9) (C2 p) (C2 p)) := by
  simp only [h1,Fin.sum_univ_three,bil,lc,Finset.mul_sum,← Finset.sum_add_distrib,Finset.sum_div,← Finset.sum_sub_distrib]
  --> ⊢ ∑ x ∈ range nb, ∑ i ∈ range nb, C2 p x * (C2 p i * (ki x i / 2 - (7 * nu 0 x i + 3 * nu 2.9 x i))) = ∑ x ∈ range nb, ∑ x_1 ∈ range nb, ((C2 p x * (C2 p x_1 * kik 0 x x_1) + C2 p x * (C2 p x_1 * kik 1 x x_1) + C2 p x * (C2 p x_1 * kik 2 x x_1)) / 2 - (7 * (C2 p x * (C2 p x_1 * nu 0 x x_1)) + 3 * (C2 p x * (C2 p x_1 * nu 2.9 x x_1))))
  refine Finset.sum_congr rfl fun a h => Finset.sum_congr rfl fun b k => ?_
  --> a : ℕ;  h : a ∈ range nb;  b : ℕ;  k : b ∈ range nb
  --> ⊢ C2 p a * (C2 p b * (ki a b / 2 - (7 * nu 0 a b + 3 * nu 2.9 a b))) = (C2 p a * (C2 p b * kik 0 a b) + C2 p a * (C2 p b * kik 1 a b) + C2 p a * (C2 p b * kik 2 a b)) / 2 - (7 * (C2 p a * (C2 p b * nu 0 a b)) + 3 * (C2 p a * (C2 p b * nu 2.9 a b)))
  have h := F.1.1 a (by simpa using h)
  --> h : 0 < bs a
  have k := F.1.1 b (by simpa using k)
  --> k : 0 < bs b
  have : ki a b=kik 0 a b+kik 1 a b+kik 2 a b := by
    simp [ki,kik,dd,ps,pC,cen,bC,Finset.sum_range_succ]; field_simp; ring
  rw [this]; /-> ⊢ C2 p a * (C2 p b * ((kik 0 a b + kik 1 a b + kik 2 a b) / 2 - (7 * nu 0 a b + 3 * nu 2.9 a b))) = … -/ ring
lemma oE (F : Facts) (p q r s) : EI (fun x => orb (C2 p) x*orb (C2 q) x) (fun x => orb (C2 r) x*orb (C2 s) x) (e2 p q r s) := by
  simp only [EI,orb,bilm,bilr]
  --> ⊢ HI (fun p_1 => bil (fun a b => bG a p_1.1 * bG b p_1.1 * bil (fun a b => bG a p_1.2 * bG b p_1.2) (C2 r) (C2 s) * (1 / ‖p_1.1 - p_1.2‖)) (C2 p) (C2 q)) (e2 p q r s)
  refine HI.bil F _ _ fun a b h k => ?_
  --> a b : ℕ;  h : 0 < bs a;  k : 0 < bs b
  --> ⊢ HI (fun p => bG a p.1 * bG b p.1 * bil (fun a b => bG a p.2 * bG b p.2) (C2 r) (C2 s) * (1 / ‖p.1 - p.2‖)) (∑ c ∈ range nb, C2 r c * e1 a b c s)
  simp only [bill,bilr]
  --> ⊢ HI (fun p => bil (fun a_1 b_1 => bG a p.1 * bG b p.1 * (bG a_1 p.2 * bG b_1 p.2) * (1 / ‖p.1 - p.2‖)) (C2 r) (C2 s)) …
  refine HI.bil F _ _ fun c d l m => (HI.mul (Gee (psp h k) (psp l m) (pC a b) (pC c d)) (ov a b*ov c d)).to (fun x => by rw [bGm h k,bGm l m]; ring) ?_
  --> c d : ℕ;  l : 0 < bs c;  m : 0 < bs d
  --> ⊢ ov a b * ov c d * Kf (ps a b + ps c d) (pC a b) (pC c d) = e0 a b c d
  simp [e0,Kf,ns3,pC,cen,pc,bC,Finset.sum_range_succ]
lemma ovs (F : Facts) (c d) : bil ov c d=bil ov d c := by rw [← (oO F c d).2,← (oO F d c).2]; /-> ⊢ ∫ (x : Space), (fun x => orb c x * orb d x) x = ∫ (x : Space), (fun x => orb d x * orb c x) x -/ simp only [mul_comm]
lemma GS (F : Facts) (p) : p<9 → ∀ q< p, q/5=p/5 → bil ov (C1 p) (C1 q)=0 := by
  induction p using Nat.strong_induction_on with | _ p ih => ?_
  --> ih : ∀ m < p, m < 9 → ∀ q < m, q / 5 = m / 5 → bil ov (C1 m) (C1 q) = 0
  intro h q k l
  --> h : p < 9;  q : ℕ;  k : q < p;  l : q / 5 = p / 5
  have e c : C1 p c=C0 p c-∑ r ∈ range p, (if r/5=p/5 then bil ov (C0 p) (C1 r)/nn r else 0)*C1 r c := by
    rw [C1]; simp only [ite_mul,zero_mul]; /-> ⊢ (C0 p c - ∑ q ∈ range p, if q / 5 = p / 5 then ((∑ a ∈ range nb, C0 p a * ∑ b ∈ range nb, C1 q b * ov a b) / ∑ a ∈ range nb, C1 q a * ∑ b ∈ range nb, C1 q b * ov a b) * C1 q c else 0) = C0 p c - ∑ x ∈ range p, if x / 5 = p / 5 then bil ov (C0 p) (C1 x) / nn x * C1 x c else 0 -/ rfl
  have e' g : lc (C1 p) g=lc (C0 p) g-∑ r ∈ range p, (if r/5=p/5 then bil ov (C0 p) (C1 r)/nn r else 0)*lc (C1 r) g := by
    simp only [lc,e,sub_mul,Finset.sum_sub_distrib,Finset.sum_mul,Finset.mul_sum,mul_assoc]; /-> ⊢ ∑ x ∈ range nb, C0 p x * g x - ∑ x ∈ range nb, ∑ x_1 ∈ range p, (if x_1 / 5 = p / 5 then bil ov (C0 p) (C1 x_1) / nn x_1 else 0) * (C1 x_1 x * g x) = ∑ a ∈ range nb, C0 p a * g a - ∑ r ∈ range p, ∑ i ∈ range nb, … * (C1 r i * g i) -/ rw [Finset.sum_comm]
  rw [bil,e',Finset.sum_eq_single_of_mem q (by simpa),if_pos l]
  --> ⊢ ((lc (C0 p) fun a => lc (C1 q) (ov a)) - bil ov (C0 p) (C1 q) / nn q * lc (C1 q) fun a => lc (C1 q) (ov a)) = 0
  · exact sub_eq_zero.2 (div_mul_cancel₀ _ (F.1.2 q (by omega)).ne').symm
  --> ⊢ ∀ b ∈ range p, b ≠ q → ((if b / 5 = p / 5 then bil ov (C0 p) (C1 b) / nn b else 0) * lc (C1 b) fun a => lc (C1 q) (ov a)) = 0
  · intro r m n
    --> r : ℕ;  m : r ∈ range p;  n : r ≠ q
    --> ⊢ ((if r / 5 = p / 5 then bil ov (C0 p) (C1 r) / nn r else 0) * lc (C1 r) fun a => lc (C1 q) (ov a)) = 0
    rw [Finset.mem_range] at m
    --> m : r < p
    split_ifs with o
    --> o : r / 5 = p / 5  ⊢ (bil ov (C0 p) (C1 r) / nn r * lc (C1 r) fun a => lc (C1 q) (ov a)) = 0
    · apply mul_eq_zero_of_right
      --> ⊢ (lc (C1 r) fun a => lc (C1 q) (ov a)) = 0
      rcases n.lt_or_gt with n|n
      --> n : r < q
      · exact (ovs F _ _).trans (ih q k (by omega) r n (by omega))
      --> n : q < r
      · exact ih r m (by omega) q n (by omega)
    --> o : ¬r / 5 = p / 5  ⊢ (0 * lc (C1 r) fun a => lc (C1 q) (ov a)) = 0
    · simp
def ob (p : Fin 9) := orb (C2 p)
def oo (p q : Fin 9) := bil ov (C2 p) (C2 q)
lemma ON (F : Facts) (p q : Fin 9) (h : p.1/5=q.1/5) : oo p q=if p=q then 1 else 0 := by
  have : oo p q=bil ov (C1 p) (C1 q)/(√(nn p)*√(nn q)) := by
    simp only [oo,bil,lc,C2,Finset.mul_sum,Finset.sum_div]; congr! 2; /-> x✝¹ : ℕ;  a✝¹ : x✝¹ ∈ range nb;  x✝ : ℕ;  a✝ : x✝ ∈ range nb  ⊢ C1 (↑p) x✝¹ / √(nn ↑p) * (C1 (↑q) x✝ / √(nn ↑q) * ov x✝¹ x✝) = C1 (↑p) x✝¹ * (C1 (↑q) x✝ * ov x✝¹ x✝) / (√(nn ↑p) * √(nn ↑q)) -/ ring
  rw [this]
  --> ⊢ bil ov (C1 ↑p) (C1 ↑q) / (√(nn ↑p) * √(nn ↑q)) = if p = q then 1 else 0
  rcases lt_trichotomy p q with k|rfl|k
  --> k : p < q
  · rw [ovs F,GS F q q.2 p k h]; /-> ⊢ 0 / (√(nn ↑p) * √(nn ↑q)) = if p = q then 1 else 0 -/ simp [k.ne]
  --> h : ↑p / 5 = ↑p / 5;  this : oo p p = bil ov (C1 ↑p) (C1 ↑p) / (√(nn ↑p) * √(nn ↑p))
  --> ⊢ bil ov (C1 ↑p) (C1 ↑p) / (√(nn ↑p) * √(nn ↑p)) = if p = p then 1 else 0
  · rw [mul_self_sqrt (F.1.2 p p.2).le,if_pos rfl]; /-> ⊢ bil ov (C1 ↑p) (C1 ↑p) / nn ↑p = 1 -/ exact div_self (F.1.2 p p.2).ne'
  --> k : q < p
  · rw [GS F p p.2 q k h.symm]; simp [k.ne']
section
abbrev Pm := Equiv.Perm (Fin 9)
variable [Fintype Pm]
def Sp (s : Pm) := ∀ i, (s i).1/5=i.1/5
open Classical in
def cf (s : Pm) : ℝ := if Sp s then ((Equiv.Perm.sign s : ℤ):ℝ) else 0
lemma cf0 {s} (h : ¬Sp s) : cf s=0 := if_neg h
lemma cfs (s : Pm) {i j : Fin 9} (h : i≠j) (k : i.1/5=j.1/5) : cf (s*Equiv.swap i j)= -cf s := by
  have e l : (Equiv.swap i j l).1/5=l.1/5 := by grind
  have : Sp (s*Equiv.swap i j) ↔ Sp s := ⟨fun a l => by simpa [e] using a (Equiv.swap i j l),fun a l => (a _).trans (e l)⟩
  by_cases a : Sp s <;> simp [cf,this,a,h]
def NN := ∑ s : Pm, cf s^2
lemma NNp : 0< NN := Finset.sum_pos' (fun _ _ => sq_nonneg _) ⟨1,Finset.mem_univ _,by simp [cf,Sp]⟩
def Sl (f : Fin 9 → Fin 9 → Space → ℝ) (x : X9) := ∑ s : Pm, cf s*∏ i, f i (s i) (x i)
lemma Sl2 {f} {w : X9 → ℝ} {a : Pm → Pm → ℝ} (h : ∀ s t : Pm, HI (fun x : X9 => (∏ i, f i (s i) (x i)*f i (t i) (x i))*w x) (a s t)) : HI (fun x => Sl f x^2*w x) (∑ s, ∑ t, cf s*cf t*a s t) := by
  refine (HI.sum fun s _ => HI.sum fun t _ => (h s t).mul _).to (fun x => ?_) rfl
  --> x : X9
  --> ⊢ ∑ i, ∑ i_1, cf i * cf i_1 * ((∏ i_2, f i_2 (i i_2) (x i_2) * f i_2 (i_1 i_2) (x i_2)) * w x) = Sl f x ^ 2 * w x
  rw [sq,Sl,Finset.sum_mul_sum]; simp only [Finset.sum_mul,Finset.prod_mul_distrib]
  --> ⊢ ∑ x_1, ∑ x_2, cf x_1 * cf x_2 * (((∏ x_3, f x_3 (x_1 x_3) (x x_3)) * ∏ x_3, f x_3 (x_2 x_3) (x x_3)) * w x) = ∑ x_1, ∑ i, (cf x_1 * ∏ i, f i (x_1 i) (x i)) * (cf i * ∏ i_1, f i_1 (i i_1) (x i_1)) * w x
  exact Finset.sum_congr rfl fun _ _ => Finset.sum_congr rfl fun _ _ => by ring
lemma pz (F : Facts) (s t : Pm) (i j) (b) (h : t≠s) (k : t≠s*Equiv.swap i j) : cf s*cf t*(b*∏ l, if l=i ∨ l=j then 1 else oo (s l) (t l))=0 := by
  by_cases a : Sp s; swap; /-> a : ¬Sp s -/ simp [cf0 a]
  --> a : Sp s
  by_cases c : Sp t; swap; /-> c : ¬Sp t -/ simp [cf0 c]
  --> c : Sp t
  by_cases e : ∃ l, ¬(l=i ∨ l=j) ∧ s l≠t l
  --> e : ∃ l, ¬(l = i ∨ l = j) ∧ s l ≠ t l
  · obtain ⟨l,m,n⟩ := e
    --> l : Fin 9;  m : ¬(l = i ∨ l = j);  n : s l ≠ t l
    rw [Finset.prod_eq_zero (Finset.mem_univ l)]; /-> ⊢ cf s * cf t * (b * 0) = 0 -/ simp
    --> ⊢ (if l = i ∨ l = j then 1 else oo (s l) (t l)) = 0
    rw [if_neg m,ON F _ _ ((a l).trans (c l).symm),if_neg n]
  --> e : ¬∃ l, ¬(l = i ∨ l = j) ∧ s l ≠ t l
  exfalso
  --> ⊢ False
  obtain ⟨u,rfl⟩ := mul_left_surjective s t
  --> u : Pm;  h : (fun x => s * x) u ≠ s;  k : (fun x => s * x) u ≠ s * Equiv.swap i j
  --> c : Sp ((fun x => s * x) u);  e : ¬∃ l, ¬(l = i ∨ l = j) ∧ s l ≠ ((fun x => s * x) u) l
  simp at e h k
  --> e : ∀ (x : Fin 9), ¬x = i → ¬x = j → x = u x;  h : ¬u = 1;  k : ¬u = Equiv.swap i j
  have I := u.injective
  --> I : Injective ⇑u
  have := e (u i); have := e (u j)
  --> this✝ : ¬u i = i → ¬u i = j → u i = u (u i);  this : ¬u j = i → ¬u j = j → u j = u (u j)
  have : u i=i ∨ u i=j := by have := @I i (u i); /-> this : u i = u (u i) → i = u i -/ grind
  have : u j=i ∨ u j=j := by have := @I j (u j); /-> this : u j = u (u j) → j = u j -/ grind
  have := @I i j
  --> this : u i = u j → i = j
  by_cases q : u i=i
  --> q : u i = i
  · exact h (Equiv.ext fun l => by have := e l; simp; /-> l : Fin 9;  this : ¬l = i → ¬l = j → l = u l  ⊢ u l = l -/ grind)
  --> q : ¬u i = i
  · exact k (Equiv.ext fun l => by have := e l; /-> l : Fin 9;  this : ¬l = i → ¬l = j → l = u l  ⊢ u l = (Equiv.swap i j) l -/ grind)
lemma sc1 (F : Facts) (i) (b : Fin 9 → Fin 9 → ℝ) : ∑ s : Pm, ∑ t : Pm, cf s*cf t*(∏ l, if l=i then b (s i) (t i) else oo (s l) (t l))=∑ s : Pm, cf s^2*b (s i) (s i) := by
  refine Finset.sum_congr rfl fun s _ => ?_
  --> s : Pm;  x✝ : s ∈ Finset.univ
  --> ⊢ (∑ t, cf s * cf t * ∏ l, if l = i then b (s i) (t i) else oo (s l) (t l)) = cf s ^ 2 * b (s i) (s i)
  rw [Fintype.sum_eq_single s]
  --> ⊢ (cf s * cf s * ∏ l, if l = i then b (s i) (s i) else oo (s l) (s l)) = cf s ^ 2 * b (s i) (s i)
  · simp [ON F,sq]
  --> ⊢ ∀ (x : Pm), x ≠ s → (cf s * cf x * ∏ l, if l = i then b (s i) (x i) else oo (s l) (x l)) = 0
  · intro t h; rw [pite]; /-> t : Pm;  h : t ≠ s  ⊢ cf s * cf t * (b (s i) (t i) * ∏ i_1, if i_1 = i then 1 else oo (s i_1) (t i_1)) = 0 -/ simpa only [or_self] using pz F s t i i _ h (by rwa [Equiv.swap_self])
def ee (p q : ℕ) := if p=q then 0 else e2 p p q q-if p/5=q/5 then e2 p q q p else 0
def ps0 := Sl fun _ => ob
lemma sc2 (F : Facts) (i j) : HI (fun x => ps0 x^2*(1/‖x i-x j‖)) (∑ s : Pm, cf s^2*ee (s i) (s j)) := by
  by_cases h : j=i
  --> h : j = i
  · simp [h,ee,HI.zero]
  --> h : ¬j = i
  refine (Sl2 (f:=fun _ => ob) (w:=fun x => 1/‖x i-x j‖) fun s t => HI.pi2 (n:=7) (f:=fun l x => ob (s l) x*ob (t l) x) (a:=fun l => oo (s l) (t l)) (fun l => oO F (C2 (s l)) (C2 (t l))) h (oE F _ _ _ _)).to (fun _ => rfl) (Finset.sum_congr rfl fun s _ => ?_)
  --> s : Pm;  x✝ : s ∈ Finset.univ
  --> ⊢ ∑ t, cf s * cf t * (e2 ↑(s i) ↑(t i) ↑(s j) ↑(t j) * ∏ l, if l = i ∨ l = j then 1 else oo (s l) (t l)) = cf s ^ 2 * ee ↑(s i) ↑(s j)
  by_cases a : Sp s; swap; simp [cf0 a]
  --> a : Sp s
  rw [Fintype.sum_eq_add s (s*Equiv.swap i j) (by simp [Ne.symm h]) fun t k => pz F s t i j _ k.1 k.2,Finset.prod_eq_one,Finset.prod_eq_one]
  --> ⊢ cf s * cf s * (e2 ↑(s i) ↑(s i) ↑(s j) ↑(s j) * 1) + cf s * cf (s * Equiv.swap i j) * (e2 ↑(s i) ↑((s * Equiv.swap i j) i) ↑(s j) ↑((s * Equiv.swap i j) j) * 1) = cf s ^ 2 * ee ↑(s i) ↑(s j)
  · by_cases k : i.1/5=j.1/5
    --> k : ↑i / 5 = ↑j / 5
    · simp [cfs s (Ne.symm h) k,ee,Fin.val_inj,Ne.symm h,a i,a j,k]; /-> ⊢ cf s * cf s * e2 ↑(s i) ↑(s i) ↑(s j) ↑(s j) + -(cf s * cf s * e2 ↑(s i) ↑(s j) ↑(s j) ↑(s i)) = cf s ^ 2 * (e2 ↑(s i) ↑(s i) ↑(s j) ↑(s j) - e2 ↑(s i) ↑(s j) ↑(s j) ↑(s i)) -/ ring
    --> k : ¬↑i / 5 = ↑j / 5
    · have : ¬Sp (s*Equiv.swap i j) := fun c => k (by simpa [a i] using c j)
      simp [cf0 this,ee,Fin.val_inj,Ne.symm h,a i,a j,k,sq]
  --> ⊢ ∀ x ∈ Finset.univ, (if x = i ∨ x = j then 1 else oo (s x) ((s * Equiv.swap i j) x)) = 1
  · simp +contextual [Equiv.swap_apply_def,ON F]
  --> ⊢ ∀ x ∈ Finset.univ, (if x = i ∨ x = j then 1 else oo (s x) (s x)) = 1
  · simp [ON F]
lemma psS : Sm ps0 := ContDiff.sum fun s _ => contDiff_const.mul (contDiff_prod fun i _ => ContDiff.comp (oS _) (contDiff_apply ℝ Space i))
lemma psP : Pauli 5 ps0 := by
  intro i j h k x
  --> i j : Fin 9;  h : i ≠ j;  k : ↑i < 5 ↔ ↑j < 5;  x : Fin 9 → Space
  --> ⊢ ps0 (x ∘ ⇑(Equiv.swap i j)) = -ps0 x
  unfold ps0 Sl
  --> ⊢ ∑ s, cf s * ∏ i_1, (fun x => ob) i_1 (s i_1) ((x ∘ ⇑(Equiv.swap i j)) i_1) = -∑ s, cf s * ∏ i, (fun x => ob) i (s i) (x i)
  rw [← Equiv.sum_comp (Equiv.mulRight (Equiv.swap i j)),← Finset.sum_neg_distrib]
  --> ⊢ ∑ i_1, cf ((Equiv.mulRight (Equiv.swap i j)) i_1) * ∏ i_2, (fun x => ob) i_2 (((Equiv.mulRight (Equiv.swap i j)) i_1) i_2) ((x ∘ ⇑(Equiv.swap i j)) i_2) = ∑ x_1, -(cf x_1 * ∏ i, (fun x => ob) i (x_1 i) (x i))
  refine Finset.sum_congr rfl fun s _ => ?_
  --> s : Equiv.Perm (Fin 9);  x✝ : s ∈ Finset.univ
  --> ⊢ cf ((Equiv.mulRight (Equiv.swap i j)) s) * ∏ i_1, (fun x => ob) i_1 (((Equiv.mulRight (Equiv.swap i j)) s) i_1) ((x ∘ ⇑(Equiv.swap i j)) i_1) = -(cf s * ∏ i, (fun x => ob) i (s i) (x i))
  simp only [Equiv.coe_mulRight,cfs s h (by omega),neg_mul]
  --> ⊢ -(cf s * ∏ i_1, ob ((s * Equiv.swap i j) i_1) ((x ∘ ⇑(Equiv.swap i j)) i_1)) = -(cf s * ∏ x_1, ob (s x_1) (x x_1))
  rw [← Equiv.prod_comp (Equiv.swap i j)]; /-> ⊢ -(cf s * ∏ i_1, ob ((s * Equiv.swap i j) ((Equiv.swap i j) i_1)) ((x ∘ ⇑(Equiv.swap i j)) ((Equiv.swap i j) i_1))) = -(cf s * ∏ x_1, ob (s x_1) (x x_1)) -/ simp
lemma ps1 (F : Facts) (i) {w : Space → ℝ} {b : Fin 9 → Fin 9 → ℝ} (h : ∀ p q, HI (fun x => ob p x*ob q x*w x) (b p q)) : HI (fun x => ps0 x^2*w (x i)) (∑ s : Pm, cf s^2*b (s i) (s i)) :=
  (Sl2 (f:=fun _ => ob) (w:=fun x => w (x i)) fun s t => HI.pi1 (f:=fun l x => ob (s l) x*ob (t l) x) (a:=fun l => oo (s l) (t l)) (fun l => oO F (C2 (s l)) (C2 (t l))) i (h _ _)).to (fun _ => rfl) (sc1 F i b)
lemma psK (F : Facts) (i k) : HI (fun x => Dv (eV i k) ps0 x^2) (∑ s : Pm, cf s^2*bil (kik k) (C2 (s i)) (C2 (s i))) := by
  let f (j p x) := if j=i then Dv (ev k) (ob p) x else ob p x
  have e x : Dv (eV i k) ps0 x=Sl f x := De psS.d (HasDerivAt.fun_sum fun s _ => (Dprod (fun j => oS (C2 (s j))) i k x).const_mul _)
  refine (Sl2 (f:=f) (w:=fun _ => 1) fun s t => ?_).to (by simp [e]) (sc1 F i fun p q => bil (kik k) (C2 p) (C2 q))
  --> s t : Pm
  --> ⊢ HI (fun x => (∏ i, f i (s i) (x i) * f i (t i) (x i)) * 1) (∏ l, if l = i then bil (kik k) (C2 ↑(s i)) (C2 ↑(t i)) else oo (s l) (t l))
  simp only [mul_one]
  --> ⊢ HI (fun x => ∏ i, f i (s i) (x i) * f i (t i) (x i)) …
  refine HI.pi (f:=fun l x => f l (s l) x*f l (t l) x) fun l => ?_
  --> l : Fin 9
  --> ⊢ HI (fun x => f l (s l) x * f l (t l) x) (if l = i then bil (kik k) (C2 ↑(s i)) (C2 ↑(t i)) else oo (s l) (t l))
  by_cases h : l=i <;> simp only [f,h,if_true,if_false]
  --> h : l = i
  --> ⊢ HI (fun x => Dv (ev k) (ob (s i)) x * Dv (ev k) (ob (t i)) x) (bil (kik k) (C2 ↑(s i)) (C2 ↑(t i)))
  exacts [oK F _ _ _,oO F _ _]
lemma pss (b : Fin 9 → ℝ) : ∑ i, ∑ s : Pm, cf s^2*b (s i)=NN*∑ i, b i := by
  rw [Finset.sum_comm]; /-> ⊢ ∑ y, ∑ x, cf y ^ 2 * b (y x) = NN * ∑ i, b i -/ simp only [← Finset.mul_sum,Equiv.sum_comp,NN,Finset.sum_mul]
lemma psE (F : Facts) : HI (fun x => ps0 x^2) NN ∧ HI (fun x => Tk ps0 x/2+Vp 2.9 x*ps0 x^2) (NN*EU) := by
  have n : HI (fun x => ps0 x^2) NN := (ps1 F 0 (w:=fun _ => 1) (b:=oo) fun p q => (oO F _ _).to (fun _ => (mul_one _).symm) rfl).to (by simp) (by simp [ON F,NN])
  have a z := (HI.sum fun i _ => ps1 F i fun p q => oN F (C2 p) (C2 q) z).to (fun _ => rfl) (pss fun p => bil (nu z) (C2 p) (C2 p))
  --> a : ∀ (z : ℝ), HI (fun x => ∑ i, ps0 x ^ 2 * (1 / ‖x i - zp z‖)) (NN * ∑ i, bil (nu z) (C2 ↑i) (C2 ↑i))
  have b k := (HI.sum fun i _ => psK F i k).to (fun _ => rfl) (pss fun p => bil (kik k) (C2 p) (C2 p))
  --> b : ∀ (k : Fin 3), HI (fun x => ∑ i, Dv (eV i k) ps0 x ^ 2) (NN * ∑ i, bil (kik k) (C2 ↑i) (C2 ↑i))
  have c := (HI.sum fun i _ => (HI.sum (s:=.univ) fun j _ => sc2 F i j).to (fun _ => rfl) (by rw [Finset.sum_comm]; refine Finset.sum_congr rfl fun s _ => ?_; rw [← Finset.mul_sum,Equiv.sum_comp s fun q => ee (s i) q])).to (fun _ => rfl) (pss fun p => ∑ q : Fin 9, ee p q)
  --> c : HI (fun x => ∑ i, ∑ i_1, ps0 x ^ 2 * (1 / ‖x i - x i_1‖)) (NN * ∑ i, ∑ q, ee ↑i ↑q)
  refine ⟨n,(((((((b 0).add (b 1)).add (b 2)).add c).mul (1/2)).sub (((a 0).mul 7).add ((a 2.9).mul 3))).add (n.mul (21/2.9))).to (fun x => ?_) ?_⟩
  --> x : X9
  --> ⊢ 1 / 2 * (∑ i, Dv (eV i 0) ps0 x ^ 2 + ∑ i, Dv (eV i 1) ps0 x ^ 2 + ∑ i, Dv (eV i 2) ps0 x ^ 2 + ∑ i, ∑ i_1, ps0 x ^ 2 * (1 / ‖x i - x i_1‖)) - (7 * ∑ i, ps0 x ^ 2 * (1 / ‖x i - zp 0‖) + 3 * ∑ i, ps0 x ^ 2 * (1 / ‖x i - zp 2.9‖)) + 21 / 2.9 * ps0 x ^ 2 = Tk ps0 x / 2 + Vp 2.9 x * ps0 x ^ 2
  · simp only [Tk,Vp,Fin.sum_univ_three,Finset.sum_add_distrib,Finset.sum_sub_distrib,← Finset.mul_sum]
    --> ⊢ 1 / 2 * (… + ps0 x ^ 2 * ∑ i, ∑ i_1, 1 / ‖x i - x i_1‖) - (7 * (ps0 x ^ 2 * ∑ i, 1 / ‖x i - zp 0‖) + 3 * (ps0 x ^ 2 * ∑ i, 1 / ‖x i - zp 2.9‖)) + 21 / 2.9 * ps0 x ^ 2 = (∑ i, Dv (eV i 0) ps0 x ^ 2 + ∑ i, Dv (eV i 1) ps0 x ^ 2 + ∑ i, Dv (eV i 2) ps0 x ^ 2) / 2 + (∑ x_1, ∑ j < x_1, 1 / ‖x x_1 - x j‖ - (7 * ∑ i, 1 / ‖x i - zp 0‖ + 3 * ∑ i, 1 / ‖x i - zp 2.9‖) + 21 / 2.9) * ps0 x ^ 2
    rw [stri (fun i j => 1/‖x i-x j‖) fun i j => by rw [norm_sub_rev]]; simp only [sub_self,norm_zero,div_zero,Finset.sum_const_zero]; /-> ⊢ 1 / 2 * (… + ps0 x ^ 2 * (2 * ∑ i, ∑ j < i, 1 / ‖x i - x j‖ + 0)) - … + 21 / 2.9 * ps0 x ^ 2 = … + (∑ i, ∑ j < i, 1 / ‖x i - x j‖ - … + 21 / 2.9) * ps0 x ^ 2 -/ ring
  --> ⊢ 1 / 2 * (NN * ∑ i, bil (kik 0) (C2 ↑i) (C2 ↑i) + NN * ∑ i, bil (kik 1) (C2 ↑i) (C2 ↑i) + NN * ∑ i, bil (kik 2) (C2 ↑i) (C2 ↑i) + NN * ∑ i, ∑ q, ee ↑i ↑q) - (7 * (NN * ∑ i, bil (nu 0) (C2 ↑i) (C2 ↑i)) + 3 * (NN * ∑ i, bil (nu 2.9) (C2 ↑i) (C2 ↑i))) + 21 / 2.9 * NN = NN * EU
  · simp only [EU,ee,oH F,Finset.sum_range,Fin.sum_univ_three,Finset.sum_add_distrib,Finset.sum_sub_distrib,← Finset.mul_sum,← Finset.sum_div]; ring
end
lemma cut {ψ : X9 → ℝ} (S : Sm ψ) (P : Pauli 5 ψ) {N U E} (p : 0< N) (n : HI (fun x => ψ x^2) N) (e : HI (fun x => Tk ψ x/2+Vp 2.9 x*ψ x^2) (N*U)) (K : ∀ i k, Integrable fun x => Dv (eV i k) ψ x^2) (L : ∀ f, St f → E≤ En 2.9 f) : E≤ U := by
  have L' f (s : Sm f) (c : HasCompactSupport f) (P : Pauli 5 f) (p : 0<∫ x, f x^2) : E*(∫ x, f x^2)≤ En 2.9 f := by
    obtain ⟨a,ha⟩ : ∃ a, a^2*(∫ x, f x^2)=1 := ⟨√(∫ x, f x^2)⁻¹,by rw [sq_sqrt (by positivity)]; /-> ⊢ (∫ (x : Fin 9 → Space), f x ^ 2)⁻¹ * ∫ (x : Fin 9 → Space), f x ^ 2 = 1 -/ field_simp⟩
    have := L (fun x => a*f x) ⟨contDiff_const.mul s,c.mul_left,fun i j h k x => by simp [P i j h k x],by simpa only [mul_pow,integral_const_mul]⟩
    --> this : E ≤ En 2.9 fun x => a * f x
    have d v x : Dv v (fun x => a*f x) x=a*Dv v f x := De (s.d.const_mul a) ((Dl s.d v x).const_mul a)
    have q : En 2.9 (fun x => a*f x)=a^2*En 2.9 f := by
      simp only [En,Tk,d,mul_pow,← Finset.mul_sum,← integral_const_mul]; congr 1; funext x; /-> x : X9  ⊢ (a ^ 2 * ∑ i, ∑ i_1, Dv (eV i i_1) f x ^ 2) / 2 + Vp 2.9 x * (a ^ 2 * f x ^ 2) = a ^ 2 * ((∑ i, ∑ k, Dv (eV i k) f x ^ 2) / 2 + Vp 2.9 x * f x ^ 2) -/ ring
    rw [q] at this; /-> this : E ≤ a ^ 2 * En 2.9 f -/ linear_combination (∫ x, f x^2)*this+En 2.9 f*ha
  let b : ContDiffBump (0:Space) := ⟨1,2,one_pos,one_lt_two⟩
  obtain ⟨B,BS,BC,B0,BP⟩ : ∃ B : X9 → ℝ, Sm B ∧ HasCompactSupport B ∧ B 0=1 ∧ ∀ (s : Pm) x, B (x∘s)=B x := by
    refine ⟨fun x => ∏ i, b (x i),contDiff_prod fun i _ => b.contDiff.comp (contDiff_apply ℝ Space i),.intro (isCompact_univ_pi fun _ => b.hasCompactSupport) fun x h => ?_,by simp [b.one_of_mem_closedBall (x:=0) (by simp [b])],fun s x => Equiv.prod_comp s fun i => b (x i)⟩
    --> x : X9;  h : x ∉ univ.pi fun x => tsupport ↑b  ⊢ ∏ i, ↑b (x i) = 0
    simp only [mem_univ_pi,not_forall] at h
    --> h : ∃ x_1, x x_1 ∉ tsupport ↑b
    obtain ⟨i,h⟩ := h
    --> i : Fin 9;  h : x i ∉ tsupport ↑b
    exact Finset.prod_eq_zero (Finset.mem_univ i) (image_eq_zero_of_notMem_tsupport h)
  have D {g h : X9 → ℝ} (i : Integrable g) (c : Continuous h) (s : HasCompactSupport h) : ∃ a : ℝ → ℝ, Continuous a ∧ a 0=h 0*(∫ x, g x) ∧ ∀ t : ℝ, HI (fun x => h (t•x)*g x) (a t) := by
    obtain ⟨C,k⟩ := c.bounded_above_of_compact_support s
    --> C : ℝ;  k : ∀ (x : X9), ‖h x‖ ≤ C
    have I (t : ℝ) : Integrable fun x => h (t•x)*g x := i.bdd_mul (Continuous.aestronglyMeasurable (by fun_prop)) (.of_forall fun x => k _)
    exact ⟨_,continuous_of_dominated (fun t => (I t).1) (fun t => .of_forall fun x => by rw [norm_mul]; gcongr; exact k _) (i.norm.const_mul C) (.of_forall fun x => by fun_prop),by simp [integral_const_mul],fun t => .of (I t)⟩
  have Bc := BS.d.continuous
  --> Bc : Continuous B
  obtain ⟨a,ac,a0,aI⟩ := D n.1 (Bc.mul Bc) BC.mul_left
  --> a : ℝ → ℝ;  ac : Continuous a;  a0 : a 0 = (B * B) 0 * ∫ (x : X9), ψ x ^ 2
  --> aI : ∀ (t : ℝ), HI (fun x => (B * B) (t • x) * ψ x ^ 2) (a t)
  obtain ⟨c,cc,c0,cI⟩ := D e.1 (Bc.mul Bc) BC.mul_left
  --> c : ℝ → ℝ;  cc : Continuous c;  c0 : c 0 = (B * B) 0 * ∫ (x : X9), Tk ψ x / 2 + Vp 2.9 x * ψ x ^ 2
  --> cI : ∀ (t : ℝ), HI (fun x => (B * B) (t • x) * (Tk ψ x / 2 + Vp 2.9 x * ψ x ^ 2)) (c t)
  choose u uc _ uI using fun i k => D n.1 ((BS.c (eV i k)).mul (BS.c (eV i k))) (BC.fderiv_apply ℝ (eV i k)).mul_left
  --> u : Fin 9 → Fin 3 → ℝ → ℝ;  uc : ∀ (i : Fin 9) (k : Fin 3), Continuous (u i k)
  --> h✝ : ∀ (i : Fin 9) (k : Fin 3), u i k 0 = (Dv (eV i k) B * Dv (eV i k) B) 0 * ∫ (x : X9), ψ x ^ 2
  --> uI : ∀ (i : Fin 9) (k : Fin 3) (t : ℝ), HI (fun x => (Dv (eV i k) B * Dv (eV i k) B) (t • x) * ψ x ^ 2) (u i k t)
  choose v vc _ vI using fun i k => D (((memLp_two_iff_integrable_sq (S.c _).aestronglyMeasurable).2 (K i k)).integrable_mul ((memLp_two_iff_integrable_sq S.d.continuous.aestronglyMeasurable).2 n.1)) ((BS.c (eV i k)).mul Bc) BC.mul_left
  --> v : Fin 9 → Fin 3 → ℝ → ℝ;  vc : ∀ (i : Fin 9) (k : Fin 3), Continuous (v i k)
  --> h✝ : ∀ (i : Fin 9) (k : Fin 3), v i k 0 = (Dv (eV i k) B * B) 0 * ∫ (x : X9), (Dv (eV i k) ψ * ψ) x
  --> vI : ∀ (i : Fin 9) (k : Fin 3) (t : ℝ), HI (fun x => (Dv (eV i k) B * B) (t • x) * (Dv (eV i k) ψ * ψ) x) (v i k t)
  simp only [Pi.mul_apply,B0,n.2,e.2,one_mul] at *
  --> aI : ∀ (t : ℝ), HI (fun x => B (t • x) * B (t • x) * ψ x ^ 2) (a t)
  --> cI : ∀ (t : ℝ), HI (fun x => B (t • x) * B (t • x) * (Tk ψ x / 2 + Vp 2.9 x * ψ x ^ 2)) (c t)
  --> uI : ∀ (i : Fin 9) (k : Fin 3) (t : ℝ), HI (fun x => Dv (eV i k) B (t • x) * Dv (eV i k) B (t • x) * ψ x ^ 2) (u i k t)
  --> vI : ∀ (i : Fin 9) (k : Fin 3) (t : ℝ), HI (fun x => Dv (eV i k) B (t • x) * B (t • x) * (Dv (eV i k) ψ x * ψ x)) (v i k t)
  --> B0 : True;  a0 : a 0 = N;  c0 : c 0 = N * U
  --> h✝¹ : ∀ (i : Fin 9) (k : Fin 3), u i k 0 = Dv (eV i k) B 0 * Dv (eV i k) B 0 * N
  --> h✝ : ∀ (i : Fin 9) (k : Fin 3), v i k 0 = Dv (eV i k) B 0 * 1 * ∫ (x : X9), Dv (eV i k) ψ x * ψ x
  let G t := c t+∑ i, ∑ k, (t^2/2*u i k t+t*v i k t)
  have Gc : Continuous G := by fun_prop
  have : E*a 0≤ G 0 := by
    refine le_of_tendsto_of_tendsto (b:=𝓝[≠] 0) ((ac.const_mul E).continuousWithinAt) Gc.continuousWithinAt ?_
    --> ⊢ (fun x => E * a x) ≤ᶠ[𝓝[≠] 0] G
    filter_upwards [self_mem_nhdsWithin,nhdsWithin_le_nhds ((ac.tendsto 0).eventually_const_lt (a0 ▸ p))] with t (h : t≠0) k
    --> t : ℝ;  h : t ≠ 0;  k : 0 < a t  ⊢ E * a t ≤ G t
    have s : Sm fun x : X9 => B (t•x) := ContDiff.comp BS (by fun_prop)
    have d w (x : X9) : Dv w (fun x => B (t•x)) x=t*Dv w B (t•x) := by simp [Dv,fderiv_comp_smul]
    have q : ∫ x, (B (t•x)*ψ x)^2=a t := ((aI t).to (fun x => by ring) rfl).2
    have := L' (fun x => B (t•x)*ψ x) (ContDiff.mul s S) (BC.comp_smul h).mul_right (fun i j h k x => by simp only [P i j h k x,← BP (Equiv.swap i j) (t•x),mul_neg]; rfl) (q ▸ k)
    --> this : E * ∫ (x : Fin 9 → Space), (B (t • x) * ψ x) ^ 2 ≤ En 2.9 fun x => B (t • x) * ψ x
    rw [q] at this
    --> this : E * a t ≤ En 2.9 fun x => B (t • x) * ψ x
    refine this.trans_eq (((cI t).add (HI.sum fun i _ => HI.sum fun k _ => ((uI i k t).mul _).add ((vI i k t).mul _))).to (fun x => ?_) rfl).2
    --> x : X9
    --> ⊢ B (t • x) * B (t • x) * (Tk ψ x / 2 + Vp 2.9 x * ψ x ^ 2) + ∑ i, ∑ i_1, (t ^ 2 / 2 * (Dv (eV i i_1) B (t • x) * Dv (eV i i_1) B (t • x) * ψ x ^ 2) + t * (Dv (eV i i_1) B (t • x) * B (t • x) * (Dv (eV i i_1) ψ x * ψ x))) = Tk (fun x => B (t • x) * ψ x) x / 2 + Vp 2.9 x * (fun x => B (t • x) * ψ x) x ^ 2
    rw [mul_add,add_right_comm]; congr 1
    --> ⊢ B (t • x) * B (t • x) * (Tk ψ x / 2) + … = Tk (fun x => B (t • x) * ψ x) x / 2
    · simp only [Tk,Dm s.d S.d,d,Finset.sum_div,Finset.mul_sum,← Finset.sum_add_distrib]; congr! 2; /-> x✝¹ : Fin 9;  a✝¹ : x✝¹ ∈ Finset.univ;  x✝ : Fin 3;  a✝ : x✝ ∈ Finset.univ  ⊢ B (t • x) * B (t • x) * (Dv (eV x✝¹ x✝) ψ x ^ 2 / 2) + (t ^ 2 / 2 * (Dv (eV x✝¹ x✝) B (t • x) * Dv (eV x✝¹ x✝) B (t • x) * ψ x ^ 2) + t * (Dv (eV x✝¹ x✝) B (t • x) * B (t • x) * (Dv (eV x✝¹ x✝) ψ x * ψ x))) = (t * Dv (eV x✝¹ x✝) B (t • x) * ψ x + B (t • x) * Dv (eV x✝¹ x✝) ψ x) ^ 2 / 2 -/ ring
    --> ⊢ B (t • x) * B (t • x) * (Vp 2.9 x * ψ x ^ 2) = Vp 2.9 x * (fun x => B (t • x) * ψ x) x ^ 2
    · ring
  simp [G,a0,c0] at this; /-> this : E * N ≤ N * U -/ nlinarith
lemma trial (F : Facts) {E} (L : ∀ f, St f → E≤ En 2.9 f) : E≤ EU := by
  obtain ⟨I⟩ := nonempty_fintype Pm
  --> I : Fintype Pm
  exact cut psS psP NNp (psE F).1 (psE F).2 (fun i k => (psK F i k).1) L
class CK {α : Type} [TopologicalSpace α] [MeasurableSpace α] (μ : Measure α) : Prop extends IsFiniteMeasure μ where
  k : ∃ K, IsCompact K ∧ μ.restrict K=μ
instance ck1 (μ : Measure ℝ) [IsLocallyFiniteMeasure μ] (a b) : CK (μ.restrict (Ioc a b)) where
  measure_univ_lt_top := by simpa using measure_Ioc_lt_top
  k := ⟨Icc a b,isCompact_Icc,by rw [Measure.restrict_restrict measurableSet_Icc,inter_eq_right.2 Ioc_subset_Icc_self]⟩
instance ck2 (μ ν : Measure ℝ) [a : CK μ] [b : CK ν] : CK (μ.prod ν) where
  k := by
    --> ⊢ ∃ K, IsCompact K ∧ (μ.prod ν).restrict K = μ.prod ν
    obtain ⟨K,h,k⟩ := a.k; obtain ⟨L,l,m⟩ := b.k
    --> K : Set ℝ;  h : IsCompact K;  k : μ.restrict K = μ;  L : Set ℝ;  l : IsCompact L
    --> m : ν.restrict L = ν
    exact ⟨_,h.prod l,by rw [← Measure.prod_restrict,k,m]⟩
section
variable {α : Type} [MetricSpace α] [MeasurableSpace α] [BorelSpace α] {μ : Measure α} [C : CK μ] {f g : α → ℝ}
lemma ci (h : Continuous f) : Integrable f μ := by
  obtain ⟨K,k,e⟩ := C.k; rw [← e]; /-> K : Set α;  k : IsCompact K;  e : μ.restrict K = μ  ⊢ Integrable f (μ.restrict K) -/ exact h.continuousOn.integrableOn_compact k
@[fun_prop] lemma cpar {f : ℝ → α → ℝ} (h : Continuous fun p : ℝ×α => f p.1 p.2) : Continuous fun x => ∫ y, f x y ∂μ := by
  obtain ⟨K,k,e⟩ := C.k; rw [← e]; exact continuous_parametric_integral_of_continuous h k
lemma dpar {f g : ℝ → α → ℝ} (h : Continuous fun p : ℝ×α => f p.1 p.2) (k : Continuous fun p : ℝ×α => g p.1 p.2) (d : ∀ x y, HasDerivAt (f · y) (g x y) x) (x) : HasDerivAt (fun x => ∫ y, f x y ∂μ) (∫ y, g x y ∂μ) x := by
  obtain ⟨K,c,e⟩ := C.k
  --> K : Set α;  c : IsCompact K;  e : μ.restrict K = μ
  obtain ⟨B,b⟩ := ((isCompact_closedBall x 1).prod c).exists_bound_of_continuousOn k.continuousOn
  --> B : ℝ;  b : ∀ x_1 ∈ Metric.closedBall x 1 ×ˢ K, ‖g x_1.1 x_1.2‖ ≤ B
  refine (hasDerivAt_integral_of_dominated_loc_of_deriv_le (bound:=fun _ => B) (Metric.closedBall_mem_nhds x one_pos) (.of_forall fun t => (ci (by fun_prop)).1) (ci (by fun_prop)) (ci (by fun_prop)).1 ?_ (ci (by fun_prop)) (.of_forall fun y t _ => d t y)).2
  --> ⊢ ∀ᵐ (a : α) ∂μ, ∀ x_1 ∈ Metric.closedBall x 1, ‖g x_1 a‖ ≤ B
  rw [← e]; /-> ⊢ ∀ᵐ (a : α) ∂μ.restrict K, ∀ x_1 ∈ Metric.closedBall x 1, ‖g x_1 a‖ ≤ B -/ exact ae_restrict_of_forall_mem c.measurableSet fun y h t k => b (t,y) ⟨k,h⟩
lemma cadd (h : Continuous f) (k : Continuous g) : ∫ x, (f x+g x) ∂μ=(∫ x, f x ∂μ)+∫ x, g x ∂μ := integral_add (ci h) (ci k)
lemma csub (h : Continuous f) (k : Continuous g) : ∫ x, (f x-g x) ∂μ=(∫ x, f x ∂μ)-∫ x, g x ∂μ := integral_sub (ci h) (ci k)
lemma cmono (μ : Measure α) [CK μ] (e : ∀ x, f x≤ g x) (h : Continuous f := by fun_prop) (k : Continuous g := by fun_prop) : ∫ x, f x ∂μ≤∫ x, g x ∂μ := integral_mono (ci h) (ci k) e
macro "lin" l:(Lean.Parser.Tactic.location)? : tactic => `(tactic| simp (disch := fun_prop) only [cadd,csub,integral_const_mul,integral_mul_const,integral_div,integral_const,smul_eq_mul] $[$l]?)
lemma vq (h : Continuous f) (c) : ∫ x, (f x-c)^2 ∂μ=(∫ x, f x^2 ∂μ)-2*c*(∫ x, f x ∂μ)+μ.real univ*c^2 := by
  simp only [sub_sq]; lin; ring
lemma vv (h : Continuous f) {m} (e : μ.real univ=m) : ∫ x, (f x-(∫ x, f x ∂μ)/m)^2 ∂μ=(∫ x, f x^2 ∂μ)-(∫ x, f x ∂μ)^2/m := by
  rw [vq h,e]; by_cases m=0; simp [*]; field_simp; /-> h✝ : ¬m = 0  ⊢ (∫ (x : α), f x ^ 2 ∂μ) * m - 2 * (∫ (x : α), f x ∂μ) ^ 2 + (∫ (x : α), f x ∂μ) ^ 2 = (∫ (x : α), f x ^ 2 ∂μ) * m - (∫ (x : α), f x ∂μ) ^ 2 -/ ring
lemma jen (h : Continuous f) {m} (e : μ.real univ=m) : (∫ x, f x ∂μ)^2/m≤∫ x, f x^2 ∂μ := by
  rw [← sub_nonneg,← vv h e]; /-> ⊢ 0 ≤ ∫ (x : α), (f x - (∫ (x : α), f x ∂μ) / m) ^ 2 ∂μ -/ positivity
end
lemma vmass {a b : ℝ} (h : a≤ b) : (volume.restrict (Ioc a b)).real univ=b-a := by simp [h]
lemma ftc {a b : ℝ} (h : a≤ b) {g d : ℝ → ℝ} (k : ∀ x, HasDerivAt g (d x) x) (c : Continuous d) : ∫ x in Ioc a b, d x=g b-g a := by
  rw [← intervalIntegral.integral_of_le h,intervalIntegral.integral_eq_sub_of_hasDerivAt (fun x _ => k x) (c.intervalIntegrable _ _)]
lemma dcont {g d : ℝ → ℝ} (k : ∀ x, HasDerivAt g (d x) x) : Continuous g := continuous_iff_continuousAt.2 fun x => (k x).continuousAt
lemma iid {a b : ℝ} (h : a≤ b) : ∫ x in Ioc a b, x=(b^2-a^2)/2 := by rw [← intervalIntegral.integral_of_le h,integral_id]
lemma smono {a b : ℝ} {f g : ℝ → ℝ} (e : ∀ x ∈ Ioc a b, f x≤ g x) (h : Continuous f := by fun_prop) (k : Continuous g := by fun_prop) : ∫ x in Ioc a b, f x≤∫ x in Ioc a b, g x := setIntegral_mono_on (ci h) (ci k) measurableSet_Ioc e
lemma poin {a b κ : ℝ} (h : a< b) {w g d : ℝ → ℝ} (k : ∀ x, HasDerivAt g (d x) x) (c : Continuous d) (wc : Continuous w) (wm : Monotone w) (w0 : 0≤ w a) (k1 : 1≤κ) (k2 : w b≤κ*w ((a+b)/2)) : ∫ x in Ioc a b, w x*(g x-g ((a+b)/2))^2≤κ*(b-a)^2/8*∫ x in Ioc a b, w x*d x^2 := by
  have gc := dcont k
  --> gc : Continuous g
  generalize e : (a+b)/2=m at *
  --> m : ℝ;  e : (a + b) / 2 = m;  k2 : w b ≤ κ * w m
  --> ⊢ ∫ (x : ℝ) in Ioc a b, w x * (g x - g m) ^ 2 ≤ κ * (b - a) ^ 2 / 8 * ∫ (x : ℝ) in Ioc a b, w x * d x ^ 2
  have am : a≤ m := by linarith
  have mb : m≤ b := by linarith
  have nn x (h : a≤ x) : 0≤ w x*d x^2 := mul_nonneg (w0.trans (wm h)) (sq_nonneg _)
  have H u v x y (h0 : a≤ u) (h1 : u≤ x) (h2 : x≤ y) (h3 : y≤ v) : w x*(g y-g x)^2≤(y-x)*∫ x in Ioc u v, w x*d x^2 := by
    rcases h2.eq_or_lt with rfl|l; /-> h2 : x ≤ x;  h3 : x ≤ v  ⊢ w x * (g x - g x) ^ 2 ≤ (x - x) * ∫ (x : ℝ) in Ioc u v, w x * d x ^ 2 -/ simp
    --> l : x < y
    have j := jen c (vmass h2)
    --> j : (∫ (x : ℝ) in Ioc x y, d x ∂volume) ^ 2 / (y - x) ≤ ∫ (x : ℝ) in Ioc x y, d x ^ 2 ∂volume
    rw [ftc h2 k c,div_le_iff₀ (by linarith)] at j
    --> j : (g y - g x) ^ 2 ≤ (∫ (x : ℝ) in Ioc x y, d x ^ 2 ∂volume) * (y - x)
    have s := smono (a:=x) (b:=y) (f:=fun t => w x*d t^2) (g:=fun t => w t*d t^2) fun t h => by gcongr; /-> t : ℝ;  h : t ∈ Ioc x y  ⊢ w x ≤ w t -/ exact wm h.1.le
    --> s : ∫ (x_1 : ℝ) in Ioc x y, w x * d x_1 ^ 2 ≤ ∫ (x : ℝ) in Ioc x y, w x * d x ^ 2
    have s := s.trans (setIntegral_mono_set (t:=Ioc u v) (ci (by fun_prop)) (ae_restrict_of_forall_mem measurableSet_Ioc fun t h => nn t (h0.trans h.1.le)) (Ioc_subset_Ioc h1 h3).eventuallyLE)
    --> s : ∫ (x_1 : ℝ) in Ioc x y, w x * d x_1 ^ 2 ≤ ∫ (x : ℝ) in Ioc u v, w x * d x ^ 2
    rw [integral_const_mul] at s
    --> s : w x * ∫ (a : ℝ) in Ioc x y, d a ^ 2 ≤ ∫ (x : ℝ) in Ioc u v, w x * d x ^ 2
    have := w0.trans (wm (h0.trans h1)); have := sub_pos.2 l
    --> this✝ : 0 ≤ w x;  this : 0 < y - x
    linear_combination w x*j+(y-x)*s
  have sp {f : ℝ → ℝ} (c : Continuous f) : ∫ x in Ioc a b, f x=(∫ x in Ioc a m, f x)+∫ x in Ioc m b, f x := by
    rw [← Ioc_union_Ioc_eq_Ioc am mb,setIntegral_union (Ioc_disjoint_Ioc_of_le le_rfl) measurableSet_Ioc (ci c) (ci c)]
  rw [sp (by fun_prop),sp (by fun_prop)]
  --> ⊢ (∫ (x : ℝ) in Ioc a m, w x * (g x - g m) ^ 2) + ∫ (x : ℝ) in Ioc m b, w x * (g x - g m) ^ 2 ≤ κ * (b - a) ^ 2 / 8 * ((∫ (x : ℝ) in Ioc a m, w x * d x ^ 2) + ∫ (x : ℝ) in Ioc m b, w x * d x ^ 2)
  have p : 0≤∫ x in Ioc a m, w x*d x^2 := setIntegral_nonneg measurableSet_Ioc fun t h => nn t h.1.le
  have A := smono (a:=a) (b:=m) (f:=fun x => w x*(g x-g m)^2) (g:=fun x => -1*((x-m)*∫ x in Ioc a m, w x*d x^2)) fun x h => by linarith [H a m x m le_rfl h.1.le h.2 le_rfl]
  --> A : ∫ (x : ℝ) in Ioc a m, w x * (g x - g m) ^ 2 ≤ ∫ (x : ℝ) in Ioc a m, -1 * ((x - m) * ∫ (x : ℝ) in Ioc a m, w x * d x ^ 2)
  have B := smono (a:=m) (b:=b) (f:=fun x => w x*(g x-g m)^2) (g:=fun x => κ*((x-m)*∫ x in Ioc m b, w x*d x^2)) fun x h => by linear_combination κ*H m b m x am le_rfl h.1.le h.2+(g x-g m)^2*(wm h.2).trans k2
  --> B : ∫ (x : ℝ) in Ioc m b, w x * (g x - g m) ^ 2 ≤ ∫ (x : ℝ) in Ioc m b, κ * ((x - m) * ∫ (x : ℝ) in Ioc m b, w x * d x ^ 2)
  lin at A B; rw [iid am,vmass am] at A; rw [iid mb,vmass mb] at B
  --> A : … ≤ -1 * (((m ^ 2 - a ^ 2) / 2 - (m - a) * m) * ∫ (x : ℝ) in Ioc a m, w x * d x ^ 2)
  --> B : … ≤ κ * (((b ^ 2 - m ^ 2) / 2 - (b - m) * m) * ∫ (x : ℝ) in Ioc m b, w x * d x ^ 2)
  have := mul_le_mul_of_nonneg_right k1 p
  --> this : 1 * ∫ (x : ℝ) in Ioc a m, w x * d x ^ 2 ≤ κ * ∫ (x : ℝ) in Ioc a m, w x * d x ^ 2
  subst e; linear_combination A+B+(b-a)^2/8*this
def Cell (μ : Measure ℝ) (a b m κ L R : ℝ) (ok : Prop) := μ.real univ=m ∧ 0< m ∧ ∀ g d : ℝ → ℝ, (∀ x, HasDerivAt g (d x) x) → Continuous d → (∃ c, ∫ x, (g x-c)^2 ∂μ≤κ*∫ x, d x^2 ∂μ) ∧ ∀ p q, ok ∨ p=0 → 2*p*((∫ x, g x ∂μ)/m-g a)+2*q*(g b-(∫ x, g x ∂μ)/m)-p^2*L-q^2*R≤∫ x, d x^2 ∂μ
lemma cellz {a b : ℝ} (h : a< b) : Cell (volume.restrict (Ioc a b)) a b (b-a) ((b-a)^2/8) ((b-a)/2) ((b-a)/2) True := by
  have l := sub_pos.2 h
  --> l : 0 < b - a
  refine ⟨vmass h.le,l,fun g d k c => ⟨⟨_,by simpa using poin (w:=fun _ => 1) h k c continuous_const monotone_const zero_le_one le_rfl (by simp)⟩,fun p q _ => ?_⟩⟩
  --> g d : ℝ → ℝ;  k : ∀ (x : ℝ), HasDerivAt g (d x) x;  c : Continuous d;  p q : ℝ;  x✝ : True ∨ p = 0
  --> ⊢ 2 * p * ((∫ (x : ℝ) in Ioc a b, g x ∂volume) / (b - a) - g a) + 2 * q * (g b - (∫ (x : ℝ) in Ioc a b, g x ∂volume) / (b - a)) - p ^ 2 * ((b - a) / 2) - q ^ 2 * ((b - a) / 2) ≤ ∫ (x : ℝ) in Ioc a b, d x ^ 2 ∂volume
  have gc := dcont k
  --> gc : Continuous g
  obtain ⟨s,rfl⟩ : ∃ s, q=p+s*(b-a) := ⟨(q-p)/(b-a),by field_simp; /-> ⊢ q = p + (q - p) -/ ring⟩
  --> ⊢ … + 2 * (p + s * (b - a)) * … - p ^ 2 * ((b - a) / 2) - (p + s * (b - a)) ^ 2 * ((b - a) / 2) ≤ …
  have D x := ((hasDerivAt_id' x).sub_const a).const_mul s |>.const_add p
  --> D : ∀ (x : ℝ), HasDerivAt (fun x => p + s * (x - a)) (s * 1) x
  have f := ftc h.le (fun x => (D x).fun_mul (k x)) (by fun_prop)
  --> f : ∫ (x : ℝ) in Ioc a b, s * 1 * g x + (p + s * (x - a)) * d x = (p + s * (b - a)) * g b - (p + s * (a - a)) * g a
  have := smono (a:=a) (b:=b) (f:=fun x => 2*(s*1*g x+(p+s*(x-a))*d x)) (g:=fun x => d x^2+2*s*g x+(p^2+(x-a)*(2*p*s+s^2*(b-a)))) fun x h => by
    --> x : ℝ;  h : x ∈ Ioc a b
    --> ⊢ 2 * (s * 1 * g x + (p + s * (x - a)) * d x) ≤ d x ^ 2 + 2 * s * g x + (p ^ 2 + (x - a) * (2 * p * s + s ^ 2 * (b - a)))
    have := sub_pos.2 h.1
    --> this : 0 < x - a
    linear_combination sq_nonneg (d x-(p+s*(x-a)))+s^2*(x-a)*h.2
  --> this : ∫ (x : ℝ) in Ioc a b, 2 * (s * 1 * g x + (p + s * (x - a)) * d x) ≤ ∫ (x : ℝ) in Ioc a b, d x ^ 2 + 2 * s * g x + (p ^ 2 + (x - a) * (2 * p * s + s ^ 2 * (b - a)))
  rw [integral_const_mul,f] at this; lin at this; rw [iid h.le,vmass h.le] at this
  --> this : 2 * ((p + s * (b - a)) * g b - (p + s * (a - a)) * g a) ≤ ((∫ (x : ℝ) in Ioc a b, d x ^ 2) + 2 * s * ∫ (a : ℝ) in Ioc a b, g a) + ((b - a) * p ^ 2 + ((b ^ 2 - a ^ 2) / 2 - (b - a) * a) * (2 * p * s + s ^ 2 * (b - a)))
  have e := div_mul_cancel₀ (∫ x in Ioc a b, g x) l.ne'
  --> e : (∫ (x : ℝ) in Ioc a b, g x) / (b - a) * (b - a) = ∫ (x : ℝ) in Ioc a b, g x
  linear_combination this-2*s*e
def νr : Measure ℝ := volume.withDensity fun x => ENNReal.ofReal x
instance nrl : IsLocallyFiniteMeasure νr := IsLocallyFiniteMeasure.withDensity_ofReal continuous_id
lemma nri {a b : ℝ} (h : 0≤ a) (f : ℝ → ℝ) : ∫ x in Ioc a b, f x ∂νr=∫ x in Ioc a b, x*f x := by
  rw [νr,setIntegral_withDensity_eq_setIntegral_toReal_smul (by fun_prop) (by simp) _ measurableSet_Ioc]
  --> ⊢ ∫ (x : ℝ) in Ioc a b, (ENNReal.ofReal x).toReal • f x ∂volume = ∫ (x : ℝ) in Ioc a b, x * f x
  exact setIntegral_congr_fun measurableSet_Ioc fun x k => by simp [h.trans k.1.le]
lemma rmass {a b : ℝ} (z : 0≤ a) (h : a≤ b) : (νr.restrict (Ioc a b)).real univ=(b^2-a^2)/2 := by simpa [iid h] using nri (b:=b) z fun _ => 1
lemma cellr {a b : ℝ} (z : 0≤ a) (h : a< b) : Cell (νr.restrict (Ioc a b)) a b ((b^2-a^2)/2) (2*b/(a+b)*(b-a)^2/8) (rl a b) (rr a b) (0< a) := by
  have l : 0< b^2-a^2 := by nlinarith
  have ab : 0< a+b := by linarith
  refine ⟨rmass z h.le,by linarith,fun g d k c => ?_⟩
  --> g d : ℝ → ℝ;  k : ∀ (x : ℝ), HasDerivAt g (d x) x;  c : Continuous d
  --> ⊢ (∃ c, ∫ (x : ℝ) in Ioc a b, (g x - c) ^ 2 ∂νr ≤ 2 * b / (a + b) * (b - a) ^ 2 / 8 * ∫ (x : ℝ) in Ioc a b, d x ^ 2 ∂νr) ∧ ∀ (p q : ℝ), 0 < a ∨ p = 0 → 2 * p * ((∫ (x : ℝ) in Ioc a b, g x ∂νr) / ((b ^ 2 - a ^ 2) / 2) - g a) + 2 * q * (g b - (∫ (x : ℝ) in Ioc a b, g x ∂νr) / ((b ^ 2 - a ^ 2) / 2)) - p ^ 2 * rl a b - q ^ 2 * rr a b ≤ ∫ (x : ℝ) in Ioc a b, d x ^ 2 ∂νr
  simp only [nri z]
  --> ⊢ (∃ c, ∫ (x : ℝ) in Ioc a b, x * (g x - c) ^ 2 ≤ 2 * b / (a + b) * (b - a) ^ 2 / 8 * ∫ (x : ℝ) in Ioc a b, x * d x ^ 2) ∧ ∀ (p q : ℝ), 0 < a ∨ p = 0 → 2 * p * ((∫ (x : ℝ) in Ioc a b, x * g x) / ((b ^ 2 - a ^ 2) / 2) - g a) + 2 * q * (g b - (∫ (x : ℝ) in Ioc a b, x * g x) / ((b ^ 2 - a ^ 2) / 2)) - p ^ 2 * rl a b - q ^ 2 * rr a b ≤ ∫ (x : ℝ) in Ioc a b, x * d x ^ 2
  refine ⟨⟨_,poin (w:=fun x => x) h k c continuous_id monotone_id z (by rw [one_le_div ab]; linarith) (by field_simp; rfl)⟩,fun p q o => ?_⟩
  --> p q : ℝ;  o : 0 < a ∨ p = 0
  have gc := dcont k
  --> gc : Continuous g
  obtain ⟨s,rfl⟩ : ∃ s, q=p+s*(b^2-a^2) := ⟨(q-p)/(b^2-a^2),by field_simp; ring⟩
  --> ⊢ … + 2 * (p + s * (b ^ 2 - a ^ 2)) * … - p ^ 2 * rl a b - (p + s * (b ^ 2 - a ^ 2)) ^ 2 * rr a b ≤ ∫ (x : ℝ) in Ioc a b, x * d x ^ 2
  let A := 2*p*s+s^2*(b^2-a^2)
  have D x := ((hasDerivAt_pow 2 x).sub_const (a^2)).const_mul s |>.const_add p
  --> D : ∀ (x : ℝ), HasDerivAt (fun x => p + s * (x ^ 2 - a ^ 2)) (s * (↑2 * x ^ (2 - 1))) x
  have := intervalIntegral.sub_le_integral_of_hasDeriv_right_of_le (g:=fun x => 2*((p+s*(x^2-a^2))*g x)-A/2*x^2-(p^2-A*a^2)*log x) (φ:=fun x => x*d x^2+4*s*(x*g x)) h.le
    (.sub (by fun_prop) (by
      --> ⊢ ContinuousOn (fun x => (p ^ 2 - A * a ^ 2) * log x) (Icc a b)
      rcases z.eq_or_lt with rfl|z
      --> z : 0 ≤ 0;  h : 0 < b;  l : 0 < b ^ 2 - 0 ^ 2;  ab : 0 < 0 + b;  o : 0 < 0 ∨ p = 0
      --> D : ∀ (x : ℝ), HasDerivAt (fun x => p + s * (x ^ 2 - 0 ^ 2)) (s * (↑2 * x ^ (2 - 1))) x
      --> ⊢ ContinuousOn (fun x => (p ^ 2 - A * 0 ^ 2) * log x) (Icc 0 b)
      · simp at o; /-> o : p = 0 -/ simp [o,continuousOn_const]
      --> z : 0 < a
      · exact continuousOn_const.mul (continuousOn_id.log fun x h => (z.trans_le h.1).ne')))
    (fun x h => ((((D x).fun_mul (k x)).const_mul 2 |>.fun_sub ((hasDerivAt_pow 2 x).const_mul _)).fun_sub ((hasDerivAt_log (z.trans_lt h.1).ne').const_mul _)).hasDerivWithinAt) (Continuous.integrableOn_Icc (by fun_prop)) (fun x h => by
      --> x : ℝ;  h : x ∈ Ioo a b
      --> ⊢ 2 * (s * (↑2 * x ^ (2 - 1)) * g x + (p + s * (x ^ 2 - a ^ 2)) * d x) - A / 2 * (↑2 * x ^ (2 - 1)) - (p ^ 2 - A * a ^ 2) * x⁻¹ ≤ x * d x ^ 2 + 4 * s * (x * g x)
      have := z.trans_lt h.1
      --> this : 0 < x
      have : 0≤ x^2-a^2 := by nlinarith [h.1]
      have : 0≤ b^2-x^2 := by nlinarith [h.2]
      rw [← sub_nonneg]
      --> ⊢ 0 ≤ x * d x ^ 2 + 4 * s * (x * g x) - (… - (p ^ 2 - A * a ^ 2) * x⁻¹)
      refine le_of_le_of_eq (b:=((x*d x-(p+s*(x^2-a^2)))^2+s^2*(x^2-a^2)*(b^2-x^2))/x) (by positivity) ?_
      --> ⊢ ((x * d x - (p + s * (x ^ 2 - a ^ 2))) ^ 2 + s ^ 2 * (x ^ 2 - a ^ 2) * (b ^ 2 - x ^ 2)) / x = …
      simp [A]; field_simp; /-> ⊢ … + … = x ^ 2 * (d x ^ 2 + s * 4 * g x) - (x * (2 * (x * s * g x * 2 + d x * (p + s * (x ^ 2 - a ^ 2))) - x * s * (p * 2 + s * (b ^ 2 - a ^ 2))) - (p ^ 2 - s * a ^ 2 * (p * 2 + s * (b ^ 2 - a ^ 2)))) -/ ring)
  --> this : 2 * ((p + s * (b ^ 2 - a ^ 2)) * g b) - A / 2 * b ^ 2 - (p ^ 2 - A * a ^ 2) * log b - (2 * ((p + s * (a ^ 2 - a ^ 2)) * g a) - A / 2 * a ^ 2 - (p ^ 2 - A * a ^ 2) * log a) ≤ ∫ (y : ℝ) in a..b, y * d y ^ 2 + 4 * s * (y * g y)
  rw [intervalIntegral.integral_of_le h.le] at this; lin at this
  --> this : … ≤ ∫ (x : ℝ) in Ioc a b, x * d x ^ 2 ∂volume + 4 * s * ∫ (a : ℝ) in Ioc a b, a * g a ∂volume
  refine le_of_eq_of_le ?_ (sub_le_iff_le_add.2 this)
  --> ⊢ … = 2 * ((p + s * (b ^ 2 - a ^ 2)) * g b) - A / 2 * b ^ 2 - (p ^ 2 - A * a ^ 2) * log b - (2 * ((p + s * (a ^ 2 - a ^ 2)) * g a) - A / 2 * a ^ 2 - (p ^ 2 - A * a ^ 2) * log a) - 4 * s * ∫ (a : ℝ) in Ioc a b, a * g a ∂volume
  have : rr a b=1/2-a^2*(log b-log a)/(b^2-a^2) := by unfold rr; /-> ⊢ (if a = 0 then 1 / 2 else …) = 1 / 2 - a ^ 2 * (log b - log a) / (b ^ 2 - a ^ 2) -/ split_ifs with e <;> simp [e]
  rw [this,rl]; simp only [A]; field_simp; ring
section
variable {μ ν : Measure ℝ} [CK μ] [CK ν] {F D : ℝ×ℝ → ℝ} {a b m n κ L R : ℝ} {ok : Prop}
lemma Cell.dir (C : Cell μ a b m κ L R ok) (e : ν.real univ=n) (n0 : 0< n) (f : Continuous F) (d : Continuous D) (k : ∀ x y, HasDerivAt (fun x => F (x,y)) (D (x,y)) x) :
  (∫ p, F p^2 ∂μ.prod ν)-(∫ y, (∫ x, F (x,y) ∂μ)^2 ∂ν)/m≤κ*(∫ p, D p^2 ∂μ.prod ν) ∧
  ∀ c>0, ∀ p q, ok ∨ p=0 → 2*p*((∫ p, F p ∂μ.prod ν)/(m*n)-(∫ y, F (a,y) ∂ν)/n)+2*q*((∫ y, F (b,y) ∂ν)/n-(∫ p, F p ∂μ.prod ν)/(m*n))-p^2*(L/(c*n))-q^2*(R/(c*n))≤ c*∫ p, D p^2 ∂μ.prod ν := by
  have m0 := C.2.1
  --> m0 : 0 < m
  have H y := C.2.2 _ _ (k · y) (by fun_prop)
  --> H : ∀ (y : ℝ), (∃ c, ∫ (x : ℝ), (F (x, y) - c) ^ 2 ∂μ ≤ κ * ∫ (x : ℝ), D (x, y) ^ 2 ∂μ) ∧ ∀ (p q : ℝ), ok ∨ p = 0 → 2 * p * ((∫ (x : ℝ), F (x, y) ∂μ) / m - F (a, y)) + 2 * q * (F (b, y) - (∫ (x : ℝ), F (x, y) ∂μ) / m) - p ^ 2 * L - q ^ 2 * R ≤ ∫ (x : ℝ), D (x, y) ^ 2 ∂μ
  iterate 3 rw [integral_prod_symm _ (ci (by fun_prop))]
  --> ⊢ ∫ (y : ℝ), ∫ (x : ℝ), F (x, y) ^ 2 ∂μ ∂ν - … ≤ κ * ∫ (y : ℝ), ∫ (x : ℝ), D (x, y) ^ 2 ∂μ ∂ν ∧ ∀ c > 0, ∀ (p q : ℝ), ok ∨ p = 0 → 2 * p * ((∫ (y : ℝ), ∫ (x : ℝ), F (x, y) ∂μ ∂ν) / (m * n) - (∫ (y : ℝ), F (a, y) ∂ν) / n) + 2 * q * ((∫ (y : ℝ), F (b, y) ∂ν) / n - (∫ (y : ℝ), ∫ (x : ℝ), F (x, y) ∂μ ∂ν) / (m * n)) - p ^ 2 * (L / (c * n)) - q ^ 2 * (R / (c * n)) ≤ c * ∫ (y : ℝ), ∫ (x : ℝ), D (x, y) ^ 2 ∂μ ∂ν
  constructor
  --> ⊢ ∫ (y : ℝ), ∫ (x : ℝ), F (x, y) ^ 2 ∂μ ∂ν - (∫ (y : ℝ), (∫ (x : ℝ), F (x, y) ∂μ) ^ 2 ∂ν) / m ≤ κ * ∫ (y : ℝ), ∫ (x : ℝ), D (x, y) ^ 2 ∂μ ∂ν
  · have t y : (∫ x, F (x,y)^2 ∂μ)-(∫ x, F (x,y) ∂μ)^2/m≤κ*∫ x, D (x,y)^2 ∂μ := by
      obtain ⟨c,h⟩ := (H y).1
      --> c : ℝ;  h : ∫ (x : ℝ), (F (x, y) - c) ^ 2 ∂μ ≤ κ * ∫ (x : ℝ), D (x, y) ^ 2 ∂μ
      rw [vq (by fun_prop),C.1] at h
      --> h : ∫ (x : ℝ), F (x, y) ^ 2 ∂μ - 2 * c * ∫ (x : ℝ), F (x, y) ∂μ + m * c ^ 2 ≤ κ * ∫ (x : ℝ), D (x, y) ^ 2 ∂μ
      refine le_trans ?_ h
      --> ⊢ … ≤ ∫ (x : ℝ), F (x, y) ^ 2 ∂μ - 2 * c * ∫ (x : ℝ), F (x, y) ∂μ + m * c ^ 2
      field_simp; /-> ⊢ (∫ (x : ℝ), F (x, y) ^ 2 ∂μ) * m - (∫ (x : ℝ), F (x, y) ∂μ) ^ 2 ≤ m * (∫ (x : ℝ), F (x, y) ^ 2 ∂μ - (∫ (x : ℝ), F (x, y) ∂μ) * 2 * c + m * c ^ 2) -/ nlinarith [sq_nonneg (c*m-∫ x, F (x,y) ∂μ)]
    have := cmono ν t; lin at this; /-> this : ∫ (x : ℝ), ∫ (x_1 : ℝ), F (x_1, x) ^ 2 ∂μ ∂ν - (∫ (a : ℝ), (∫ (x : ℝ), F (x, a) ∂μ) ^ 2 ∂ν) / m ≤ κ * ∫ (a : ℝ), ∫ (x : ℝ), D (x, a) ^ 2 ∂μ ∂ν -/ exact this
  --> ⊢ ∀ c > 0, ∀ (p q : ℝ), ok ∨ p = 0 → 2 * p * ((∫ (y : ℝ), ∫ (x : ℝ), F (x, y) ∂μ ∂ν) / (m * n) - (∫ (y : ℝ), F (a, y) ∂ν) / n) + 2 * q * ((∫ (y : ℝ), F (b, y) ∂ν) / n - (∫ (y : ℝ), ∫ (x : ℝ), F (x, y) ∂μ ∂ν) / (m * n)) - p ^ 2 * (L / (c * n)) - q ^ 2 * (R / (c * n)) ≤ c * ∫ (y : ℝ), ∫ (x : ℝ), D (x, y) ^ 2 ∂μ ∂ν
  · intro c c0 p q o
    --> c : ℝ;  c0 : c > 0;  p q : ℝ;  o : ok ∨ p = 0
    have t y := (H y).2 (p/(c*n)) (q/(c*n)) (o.imp_right fun h => by simp [h])
    --> t : ∀ (y : ℝ), 2 * (p / (c * n)) * ((∫ (x : ℝ), F (x, y) ∂μ) / m - F (a, y)) + 2 * (q / (c * n)) * (F (b, y) - (∫ (x : ℝ), F (x, y) ∂μ) / m) - (p / (c * n)) ^ 2 * L - (q / (c * n)) ^ 2 * R ≤ ∫ (x : ℝ), D (x, y) ^ 2 ∂μ
    have := cmono ν t; lin at this
    --> this : 2 * (p / (c * n)) * ((∫ (a : ℝ), ∫ (x : ℝ), F (x, a) ∂μ ∂ν) / m - ∫ (x : ℝ), F (a, x) ∂ν) + 2 * (q / (c * n)) * (∫ (x : ℝ), F (b, x) ∂ν - (∫ (a : ℝ), ∫ (x : ℝ), F (x, a) ∂μ ∂ν) / m) - (p / (c * n)) ^ 2 * (ν.real univ * L) - (q / (c * n)) ^ 2 * (ν.real univ * R) ≤ ∫ (x : ℝ), ∫ (x_1 : ℝ), D (x_1, x) ^ 2 ∂μ ∂ν
    refine le_of_eq_of_le ?_ (mul_le_mul_of_nonneg_left this c0.le)
    --> ⊢ … = c * (2 * (p / (c * n)) * ((∫ (a : ℝ), ∫ (x : ℝ), F (x, a) ∂μ ∂ν) / m - ∫ (x : ℝ), F (a, x) ∂ν) + 2 * (q / (c * n)) * (∫ (x : ℝ), F (b, x) ∂ν - (∫ (a : ℝ), ∫ (x : ℝ), F (x, a) ∂μ ∂ν) / m) - (p / (c * n)) ^ 2 * (ν.real univ * L) - (q / (c * n)) ^ 2 * (ν.real univ * R))
    rw [e]; /-> ⊢ … = c * (… - (p / (c * n)) ^ 2 * (n * L) - (q / (c * n)) ^ 2 * (n * R)) -/ field_simp
lemma efron (e : μ.real univ=m) (k : ν.real univ=n) (f : Continuous F) : (∫ x, (∫ y, F (x,y) ∂ν)^2 ∂μ)/n+(∫ y, (∫ x, F (x,y) ∂μ)^2 ∂ν)/m≤(∫ p, F p^2 ∂μ.prod ν)+(∫ p, F p ∂μ.prod ν)^2/(m*n) := by
  have c : Continuous fun y => ∫ x, F (x,y) ∂μ := by fun_prop
  have c' : Continuous fun p : ℝ×ℝ => (F p-(∫ x, F (x,p.2) ∂μ)/m)^2 := (f.sub ((c.comp continuous_snd).div_const m)).pow 2
  have t x := jen (f:=fun y => F (x,y)-(∫ x, F (x,y) ∂μ)/m) (by fun_prop) k
  --> t : ∀ (x : ℝ), (∫ (x_1 : ℝ), F (x, x_1) - (∫ (x : ℝ), F (x, x_1) ∂μ) / m ∂ν) ^ 2 / n ≤ ∫ (x_1 : ℝ), (F (x, x_1) - (∫ (x : ℝ), F (x, x_1) ∂μ) / m) ^ 2 ∂ν
  lin at t
  --> t : ∀ (x : ℝ), (∫ (x_1 : ℝ), F (x, x_1) ∂ν - (∫ (a : ℝ), ∫ (x : ℝ), F (x, a) ∂μ ∂ν) / m) ^ 2 / n ≤ …
  have := cmono μ t (by fun_prop) (cpar c')
  --> this : ∫ (x : ℝ), (∫ (x_1 : ℝ), F (x, x_1) ∂ν - (∫ (a : ℝ), ∫ (x : ℝ), F (x, a) ∂μ ∂ν) / m) ^ 2 / n ∂μ ≤ ∫ (x : ℝ), ∫ (x_1 : ℝ), (F (x, x_1) - (∫ (x : ℝ), F (x, x_1) ∂μ) / m) ^ 2 ∂ν ∂μ
  rw [integral_integral_swap (f:=fun x y => (F (x,y)-(∫ x, F (x,y) ∂μ)/m)^2) (ci c'),← integral_prod_symm F (ci f),integral_prod F (ci f),integral_div,vv (by fun_prop) e] at this
  --> this : (∫ (x : ℝ), (∫ (x_1 : ℝ), F (x, x_1) ∂ν) ^ 2 ∂μ - (∫ (x : ℝ), ∫ (x_1 : ℝ), F (x, x_1) ∂ν ∂μ) ^ 2 / m) / n ≤ ∫ (y : ℝ), ∫ (x : ℝ), (F (x, y) - (∫ (x : ℝ), F (x, y) ∂μ) / m) ^ 2 ∂μ ∂ν
  simp (disch := fun_prop) only [vv _ e] at this; lin at this
  --> this : … ≤ ∫ (x : ℝ), ∫ (x_1 : ℝ), F (x_1, x) ^ 2 ∂μ ∂ν - (∫ (a : ℝ), (∫ (x : ℝ), F (x, a) ∂μ) ^ 2 ∂ν) / m
  rw [integral_prod F (ci f),integral_prod_symm _ (ci (by fun_prop))]; /-> ⊢ … ≤ ∫ (y : ℝ), ∫ (x : ℝ), F (x, y) ^ 2 ∂μ ∂ν + (∫ (x : ℝ), ∫ (y : ℝ), F (x, y) ∂ν ∂μ) ^ 2 / (m * n) -/ linear_combination this
end
lemma chain (n : ℕ) (e x T L R : ℕ → ℝ) (h : ∀ i< n, ∀ p q, 0 < i ∨ p=0 → 2*p*(x i-T i)+2*q*(T (i+1)-x i)-p^2*L i-q^2*R i≤ e i) : ∑ i ∈ range n, (if i+1< n then 1/(R i+L (i+1)) else 0)*(x (i+1)-x i)^2≤∑ i ∈ range n, e i := by
  let p i := if 0 < i ∧ i< n then (x i-x (i-1))/(R (i-1)+L i) else 0
  have := Finset.sum_range_sub (fun i => 2*p i*(x i-T i)-p i^2*L i) n
  --> this : ∑ i ∈ range n, (2 * p (i + 1) * (x (i + 1) - T (i + 1)) - p (i + 1) ^ 2 * L (i + 1) - (2 * p i * (x i - T i) - p i ^ 2 * L i)) = 2 * p n * (x n - T n) - p n ^ 2 * L n - (2 * p 0 * (x 0 - T 0) - p 0 ^ 2 * L 0)
  rw [show p n=0 by simp [p],show p 0=0 by simp [p]] at this
  --> this : … = 2 * 0 * (x n - T n) - 0 ^ 2 * L n - (2 * 0 * (x 0 - T 0) - 0 ^ 2 * L 0)
  simp only [mul_zero,zero_mul,sq (0:ℝ),sub_self] at this
  --> this : ∑ i ∈ range n, (2 * p (i + 1) * (x (i + 1) - T (i + 1)) - p (i + 1) ^ 2 * L (i + 1) - (2 * p i * (x i - T i) - p i ^ 2 * L i)) = 0
  rw [← add_zero (∑ i ∈ range n, e i)]
  --> ⊢ … ≤ ∑ i ∈ range n, e i + 0
  refine le_trans ?_ (add_le_add le_rfl this.le)
  --> ⊢ … ≤ ∑ i ∈ range n, e i + ∑ i ∈ range n, (2 * p (i + 1) * (x (i + 1) - T (i + 1)) - p (i + 1) ^ 2 * L (i + 1) - (2 * p i * (x i - T i) - p i ^ 2 * L i))
  rw [← Finset.sum_add_distrib]
  --> ⊢ … ≤ ∑ x_1 ∈ range n, (e x_1 + (2 * p (x_1 + 1) * (x (x_1 + 1) - T (x_1 + 1)) - p (x_1 + 1) ^ 2 * L (x_1 + 1) - (2 * p x_1 * (x x_1 - T x_1) - p x_1 ^ 2 * L x_1)))
  refine Finset.sum_le_sum fun i k => ?_
  --> i : ℕ;  k : i ∈ range n
  --> ⊢ … ≤ e i + (2 * p (i + 1) * (x (i + 1) - T (i + 1)) - p (i + 1) ^ 2 * L (i + 1) - (2 * p i * (x i - T i) - p i ^ 2 * L i))
  have := h i (by simpa using k) (p i) (p (i+1)) (by cases i <;> simp [p])
  --> this : 2 * p i * (x i - T i) + 2 * p (i + 1) * (T (i + 1) - x i) - p i ^ 2 * L i - p (i + 1) ^ 2 * R i ≤ e i
  have e : (if i+1< n then 1/(R i+L (i+1)) else 0)*(x (i+1)-x i)^2=2*p (i+1)*(x (i+1)-x i)-p (i+1)^2*(R i+L (i+1)) := by
    by_cases a : i+1< n <;> simp [p,a]
    --> a : i + 1 < n
    --> ⊢ (R i + L (i + 1))⁻¹ * (x (i + 1) - x i) ^ 2 = 2 * ((x (i + 1) - x i) / (R i + L (i + 1))) * (x (i + 1) - x i) - ((x (i + 1) - x i) / (R i + L (i + 1))) ^ 2 * (R i + L (i + 1))
    by_cases b : R i+L (i+1)=0; simp [b]; field_simp; /-> b : ¬R i + L (i + 1) = 0  ⊢ (x (i + 1) - x i) ^ 2 = (x (i + 1) - x i) ^ 2 * (2 - 1) -/ ring
  --> ⊢ (if i + 1 < n then 1 / (R i + L (i + 1)) else 0) * (x (i + 1) - x i) ^ 2 ≤ e✝ i + (2 * p (i + 1) * (x (i + 1) - T (i + 1)) - p (i + 1) ^ 2 * L (i + 1) - (2 * p i * (x i - T i) - p i ^ 2 * L i))
  linarith
abbrev μa := volume.restrict (Ioc (-π) π)
lemma pip : -π<π := by linarith [pi_pos]
lemma amass : μa.real univ=2*π := by rw [vmass pip.le]; /-> ⊢ π - -π = 2 * π -/ ring
lemma wirt {g d : ℝ → ℝ} (k : ∀ x, HasDerivAt g (d x) x) (c : Continuous d) (p : g π=g (-π)) (z : ∫ x, g x ∂μa=0) : ∫ x, g x^2 ∂μa≤∫ x, d x^2 ∂μa := by
  have H {f : ℝ → ℝ} (c : Continuous f) := hasSum_sq_fourierCoeffOn (f:=fun x => (f x:ℂ)) pip ((memLp_two_iff_integrable_sq c.aestronglyMeasurable).2 (ci (by fun_prop))).ofReal
  --> H : ∀ {f : ℝ → ℝ}, Continuous f → HasSum (fun i => ‖fourierCoeffOn pip (fun x => ↑(f x)) i‖ ^ 2) ((π - -π)⁻¹ • ∫ (x : ℝ) in -π..π, ‖↑(f x)‖ ^ 2)
  have := hasSum_le (fun n => ?_) (H (dcont k)) (H c)
  --> this : (π - -π)⁻¹ • ∫ (x : ℝ) in -π..π, ‖↑(g x)‖ ^ 2 ≤ (π - -π)⁻¹ • ∫ (x : ℝ) in -π..π, ‖↑(d x)‖ ^ 2
  · simpa [intervalIntegral.integral_of_le pip.le,pi_pos] using this
  --> n : ℤ  ⊢ ‖fourierCoeffOn pip (fun x => ↑(g x)) n‖ ^ 2 ≤ ‖fourierCoeffOn pip (fun x => ↑(d x)) n‖ ^ 2
  gcongr
  --> ⊢ ‖fourierCoeffOn pip (fun x => ↑(g x)) n‖ ≤ ‖fourierCoeffOn pip (fun x => ↑(d x)) n‖
  by_cases n0 : n=0
  --> n0 : n = 0
  · rw [n0,fourierCoeffOn_eq_integral]; /-> ⊢ ‖(1 / (π - -π)) • ∫ (x : ℝ) in -π..π, (fourier (-0)) ↑x • ↑(g x)‖ ≤ ‖fourierCoeffOn pip (fun x => ↑(d x)) 0‖ -/ simp [intervalIntegral.integral_of_le pip.le,integral_complex_ofReal,z]
  --> n0 : ¬n = 0
  rw [fourierCoeffOn_of_hasDerivAt pip n0 (fun x _ => (k x).ofReal_comp) (Continuous.intervalIntegrable (by fun_prop) _ _),p]
  --> ⊢ ‖1 / (-2 * ↑π * Complex.I * ↑n) * ((fourier (-n)) ↑(-π) * (↑(g (-π)) - ↑(g (-π))) - (↑π - ↑(-π)) * …)‖ ≤ ‖fourierCoeffOn pip (fun x => ↑(d x)) n‖
  have : (1:ℝ)≤|(n:ℝ)| := by exact_mod_cast Int.one_le_abs n0
  simp [← two_mul]; field_simp
  --> ⊢ ‖fourierCoeffOn pip (fun x => ↑(d x)) n‖ ≤ |↑n| * ‖fourierCoeffOn pip (fun x => ↑(d x)) n‖
  nlinarith [norm_nonneg (fourierCoeffOn pip (fun x => (d x:ℂ)) n)]
def Inc (r : ℕ → ℝ) (n) := ∀ i< n, r i< r (i+1)
lemma Inc.lt {r n} (h : Inc r n) {i j} (a : i< j) (b : j≤ n) : r i< r j := by
  induction j,a using Nat.le_induction with
  | base => exact h _ b
  | succ j a ih => exact (ih (by omega)).trans (h _ b)
lemma Inc.le {r n} (h : Inc r n) {i j} (a : i≤ j) (b : j≤ n) : r i≤ r j := by
  rcases a.eq_or_lt with rfl|a; rfl; exact (h.lt a b).le
lemma Inc.un {r n} (h : Inc r n) {i j x} (a : i< n) (b : j< n) (c : x ∈ Ioc (r i) (r (i+1))) (d : x ∈ Ioc (r j) (r (j+1))) : i=j := by
  by_contra e
  --> e : ¬i = j  ⊢ False
  rcases Nat.lt_or_gt_of_ne e with e|e
  --> e : i < j
  · linarith [c.2,d.1,h.le (i:=i+1) e b.le]
  --> e : i > j
  · linarith [c.1,d.2,h.le (i:=j+1) e a.le]
lemma findc (r : ℕ → ℝ) (n) {x} (h : x ∈ Ioc (r 0) (r n)) : ∃ i< n, x ∈ Ioc (r i) (r (i+1)) := by
  induction n with
  | zero => simp at h
  | succ n ih =>
    rcases le_or_gt x (r n) with k|k
    · obtain ⟨i,a,b⟩ := ih ⟨h.1,k⟩; exact ⟨i,by omega,b⟩
    · exact ⟨n,by omega,k,h.2⟩
abbrev Rc (r z : ℕ → ℝ) (i j) := Ioc (r i) (r (i+1)) ×ˢ Ioc (z j) (z (j+1))
abbrev ν2 := νr.prod (volume : Measure ℝ)
lemma Rcm {a b c d : ℝ} : MeasurableSet (Ioc a b ×ˢ Ioc c d) := measurableSet_Ioc.prod measurableSet_Ioc
instance ck3 (a b c d) : CK (ν2.restrict (Ioc a b ×ˢ Ioc c d)) := by rw [← Measure.prod_restrict]; /-> ⊢ CK ((νr.restrict (Ioc a b)).prod (volume.restrict (Ioc c d))) -/ infer_instance
lemma Rcu {r z n m} (h : Inc r n) (k : Inc z m) {p q x} (a : p ∈ range n ×ˢ range m) (b : q ∈ range n ×ˢ range m) (c : x ∈ Rc r z p.1 p.2) (d : x ∈ Rc r z q.1 q.2) : p=q := by
  simp at a b; /-> a : p.1 < n ∧ p.2 < m;  b : q.1 < n ∧ q.2 < m -/ exact Prod.ext (h.un a.1 b.1 c.1 d.1) (k.un a.2 b.2 c.2 d.2)
lemma splt {r z n m} (h : Inc r n) (k : Inc z m) {G : ℝ×ℝ → ℝ} (I : ∀ a b c d, IntegrableOn G (Ioc a b ×ˢ Ioc c d) ν2) : ∫ p in Ioc (r 0) (r n) ×ˢ Ioc (z 0) (z m), G p ∂ν2=∑ i ∈ range n, ∑ j ∈ range m, ∫ p in Rc r z i j, G p ∂ν2 := by
  rw [← Finset.sum_product',← integral_biUnion_finset _ (fun _ _ => Rcm) (fun p a q b e => disjoint_left.2 fun x c d => e (Rcu h k a b c d)) fun _ _ => I _ _ _ _]
  --> ⊢ … = ∫ (x : ℝ × ℝ) in ⋃ i ∈ range n ×ˢ range m, Ioc (r i.1) (r (i.1 + 1)) ×ˢ Ioc (z i.2) (z (i.2 + 1)), G x ∂ν2
  congr 2; ext x; simp only [mem_iUnion]; constructor
  --> x : ℝ × ℝ  ⊢ x ∈ Ioc (r 0) (r n) ×ˢ Ioc (z 0) (z m) → ∃ i, ∃ (_ : i ∈ range n ×ˢ range m), x ∈ …
  · intro ⟨a,b⟩
    --> a : x.1 ∈ Ioc (r 0) (r n);  b : x.2 ∈ Ioc (z 0) (z m)
    obtain ⟨i,a,c⟩ := findc r n a; obtain ⟨j,b,d⟩ := findc z m b
    --> i : ℕ;  a : i < n;  c : x.1 ∈ Ioc (r i) (r (i + 1));  j : ℕ;  b : j < m
    --> d : x.2 ∈ Ioc (z j) (z (j + 1))
    exact ⟨(i,j),by simp [a,b],c,d⟩
  --> x : ℝ × ℝ  ⊢ (∃ i, ∃ (_ : i ∈ range n ×ˢ range m), x ∈ …) → x ∈ Ioc (r 0) (r n) ×ˢ Ioc (z 0) (z m)
  · intro ⟨p,a,b,c⟩; simp at a
    --> p : ℕ × ℕ;  b : x.1 ∈ Ioc (r p.1) (r (p.1 + 1));  c : x.2 ∈ Ioc (z p.2) (z (p.2 + 1))
    --> a : p.1 < n ∧ p.2 < m
    exact ⟨Ioc_subset_Ioc (h.le (by omega) a.1.le) (h.le a.1 le_rfl) b,Ioc_subset_Ioc (k.le (by omega) a.2.le) (k.le a.2 le_rfl) c⟩
lemma mass2 {a b c d : ℝ} (z : 0≤ a) (h : a≤ b) (k : c≤ d) : (ν2.restrict (Ioc a b ×ˢ Ioc c d)).real univ=(b^2-a^2)/2*(d-c) := by
  rw [← Measure.prod_restrict,← univ_prod_univ,measureReal_prod_prod,rmass z h,vmass k]
lemma nrp : ∀ᵐ p ∂ν2, 0< p.1 := Measure.quasiMeasurePreserving_fst.ae (p:=fun x : ℝ => 0< x) (by rw [νr,ae_withDensity_iff (by fun_prop)]; /-> ⊢ ∀ᵐ (x : ℝ), ENNReal.ofReal x ≠ 0 → 0 < x -/ simp)
def cyl (φ : ℝ) (p : ℝ×ℝ) : Space := !₂[p.1*cos φ,p.1*sin φ,p.2]
@[fun_prop] lemma cylc : Continuous fun q : ℝ×ℝ×ℝ => cyl q.1 q.2 := by unfold cyl; /-> ⊢ Continuous fun q => !₂[q.2.1 * cos q.1, q.2.1 * sin q.1, q.2.2] -/ fun_prop
lemma cylm : MeasurePreserving (fun q : ℝ×ℝ×ℝ => cyl q.1 q.2) (μa.prod ν2) volume := by
  have m : Measurable fun p : ℝ×ℝ => (p.1*cos p.2,p.1*sin p.2) := by fun_prop
  have a : MeasurePreserving (fun p : ℝ×ℝ => (p.1*cos p.2,p.1*sin p.2)) (νr.prod μa) volume := by
    refine ⟨m,Measure.ext_of_lintegral _ fun f h => ?_⟩
    --> f : ℝ × ℝ → ENNReal;  h : Measurable f
    --> ⊢ ∫⁻ (a : ℝ × ℝ), f a ∂Measure.map (fun p => (p.1 * cos p.2, p.1 * sin p.2)) (νr.prod μa) = ∫⁻ (a : ℝ × ℝ), f a
    rw [lintegral_map h m,← lintegral_comp_polarCoord_symm f]
    --> ⊢ ∫⁻ (a : ℝ × ℝ), f (a.1 * cos a.2, a.1 * sin a.2) ∂νr.prod μa = ∫⁻ (p : ℝ × ℝ) in polarCoord.target, ENNReal.ofReal p.1 • f (↑polarCoord.symm p)
    have : νr=(volume.restrict (Ioi 0)).withDensity fun x => ENNReal.ofReal x := by
      rw [← withDensity_indicator measurableSet_Ioi,νr]; congr 1; funext x; by_cases h : 0< x <;> simp [h]; /-> x : ℝ;  h : ¬0 < x  ⊢ x ≤ 0 -/ linarith
    rw [this,μa,← restrict_Ioo_eq_restrict_Ioc,prod_withDensity_left (by fun_prop),lintegral_withDensity_eq_lintegral_mul _ (by fun_prop) (by fun_prop),Measure.prod_restrict]; /-> ⊢ ∫⁻ (a : ℝ × ℝ) in Ioi 0 ×ˢ Ioo (-π) π, ((fun z => ENNReal.ofReal z.1) * fun a => f (a.1 * cos a.2, a.1 * sin a.2)) a ∂volume.prod volume = … -/ rfl
  have b := (volume_preserving_finTwoArrow ℝ).symm.comp (a.comp Measure.measurePreserving_swap)
  --> b : MeasurePreserving (⇑MeasurableEquiv.finTwoArrow.symm ∘ (fun p => (p.1 * cos p.2, p.1 * sin p.2)) ∘ Prod.swap) (μa.prod νr) volume
  have c := (PiLp.volume_preserving_toLp (Fin 3)).comp <| (volume_preserving_piFinSuccAbove (fun _ : Fin 3 => ℝ) 2).symm.comp <| Measure.measurePreserving_swap.comp <| (b.prod (.id (volume : Measure ℝ))).comp (measurePreserving_prodAssoc μa νr volume).symm
  --> c : MeasurePreserving (WithLp.toLp 2 ∘ ⇑(MeasurableEquiv.piFinSuccAbove (fun x => ℝ) 2).symm ∘ Prod.swap ∘ Prod.map (⇑MeasurableEquiv.finTwoArrow.symm ∘ (fun p => (p.1 * cos p.2, p.1 * sin p.2)) ∘ Prod.swap) id ∘ ⇑MeasurableEquiv.prodAssoc.symm) (μa.prod (νr.prod volume)) volume
  convert! c using 1
  --> ⊢ (fun q => cyl q.1 q.2) = WithLp.toLp 2 ∘ ⇑(MeasurableEquiv.piFinSuccAbove (fun x => ℝ) 2).symm ∘ Prod.swap ∘ Prod.map (⇑MeasurableEquiv.finTwoArrow.symm ∘ (fun p => (p.1 * cos p.2, p.1 * sin p.2)) ∘ Prod.swap) id ∘ ⇑MeasurableEquiv.prodAssoc.symm
  funext q; ext i; /-> q : ℝ × ℝ × ℝ;  i : Fin 3  ⊢ (cyl q.1 q.2).ofLp i = ((WithLp.toLp 2 ∘ …) q).ofLp i -/ fin_cases i <;> rfl
lemma cyli {f : Space → ℝ} (h : Integrable f) : ∫ x, f x=∫ φ, ∫ p, f (cyl φ p) ∂ν2 ∂μa := by
  rw [← cylm.map_eq,integral_map cylm.aemeasurable (cylm.map_eq.symm ▸ h.1)]
  --> ⊢ ∫ (x : ℝ × ℝ × ℝ), f (cyl x.1 x.2) ∂μa.prod ν2 = ∫ (φ : ℝ), ∫ (p : ℝ × ℝ), f (cyl φ p) ∂ν2 ∂μa
  exact integral_prod _ (cylm.integrable_comp_of_integrable h)
lemma swin (N o n : ℕ) (h : o+n≤ N) (f : ℕ → ℝ) : ∑ a ∈ range N, (if o≤ a ∧ a< o+n then f a else 0)=∑ a ∈ range n, f (o+a) := by
  rw [← Finset.sum_filter,show (range N).filter (fun a => o≤ a ∧ a< o+n)=Finset.Ico o (o+n) by ext; simp; omega,Finset.sum_Ico_eq_sum_range]; simp
lemma slt (N n : ℕ) (h : n≤ N) (f : ℕ → ℝ) : ∑ a ∈ range N, (if a< n then f a else 0)=∑ a ∈ range n, f a := by simpa using swin N 0 n (by omega) f
lemma smul2 (f : ℕ → ℝ) (n m) : ∑ p ∈ range (m*n), f p=∑ j ∈ range m, ∑ i ∈ range n, f (j*n+i) := by
  induction m with
  | zero => simp
  | succ m h => rw [Nat.succ_mul,Finset.sum_range_add,h,Finset.sum_range_succ]
def qf (n) (M : ℕ → ℕ → ℝ) (x : ℕ → ℝ) := ∑ a ∈ range n, x a*∑ b ∈ range n, x b*M a b
lemma qfp {n M} (h : psd n M) (x) : 0≤ qf n M x := (h x).trans_eq (by simp only [qf,Finset.mul_sum]; congr! 2; ring)
lemma ricc (F : Facts) {e m : ℕ} (he : e<2) (hm : m<2) (x : ℕ → ℝ) (z : ∀ a, x (nz*nr+a)=0) : 0≤∑ p ∈ range (nz*nr), (fd e m p*x p^2+fr e p*(x (p+1)-x p)^2+fz e p*(x (p+nr)-x p)^2)+∑ k ∈ range nK, (∑ p ∈ range (nz*nr), fb e m k p*x p)^2 := by
  have n0 := (F.2.2.1 e he).2.1
  --> n0 : 0 < nr
  obtain ⟨E,H⟩ := F.2.2.2.2.2.1
  --> E : nT * nB = nz * nr
  --> H : ∀ e < 2, ∀ m < 2, (psd nr fun a b => PM e m 0 (nK + a) (nK + b)) ∧ (psd nK fun a b => (if b = a then 1.0 else 0) - PM e m nT a b) ∧ ∀ t < nT, psd (nK + nB + nr) fun a b => MM e m t a b
  obtain ⟨H0,H1,H⟩ := H e he m hm
  --> H0 : psd nr fun a b => PM e m 0 (nK + a) (nK + b)
  --> H1 : psd nK fun a b => (if b = a then 1.0 else 0) - PM e m nT a b
  --> H : ∀ t < nT, psd (nK + nB + nr) fun a b => MM e m t a b
  let X t a := if a< nK then ∑ p ∈ range (t*nB), fb e m a p*x p else x (t*nB+(a-nK))
  have Xa t a : X t (nK+a)=x (t*nB+a) := by simp [X]
  let V t := qf (nK+nr) (PM e m t) (X t)
  let c p := fd e m p*x p^2+fr e p*(x (p+1)-x p)^2+fz e p*(x (p+nr)-x p)^2
  let N := nK+nB+nr
  have ap t (u : ℕ → ℝ) : ∑ a ∈ range N, X t a*(∑ k ∈ range nK, LL e m t k a*u k+if nK+nB≤ a then u (a-nB) else 0)=∑ a ∈ range (nK+nr), X (t+1) a*u a := by
    simp only [mul_add,Finset.sum_add_distrib,Finset.mul_sum]
    --> ⊢ (∑ x ∈ range N, ∑ i ∈ range nK, X t x * (LL e m t i x * u i) + ∑ x ∈ range N, X t x * if nK + nB ≤ x then u (x - nB) else 0) = …
    rw [Finset.sum_comm,Finset.sum_range_add _ nK nr]; congr 1
    --> ⊢ ∑ y ∈ range nK, ∑ x ∈ range N, X t x * (LL e m t y x * u y) = ∑ x ∈ range nK, X (t + 1) x * u x
    · refine Finset.sum_congr rfl fun k h => ?_
      --> k : ℕ;  h : k ∈ range nK  ⊢ ∑ x ∈ range N, X t x * (LL e m t k x * u k) = X (t + 1) k * u k
      simp only [← mul_assoc,← Finset.sum_mul]; congr 1
      --> ⊢ ∑ i ∈ range N, X t i * LL e m t k i = X (t + 1) k
      have p a : X t a*LL e m t k a=(if a=k then X t k else 0)+if nK≤ a ∧ a< nK+nB then fb e m k (t*nB+(a-nK))*X t a else 0 := by
        rw [Finset.mem_range] at h; unfold LL; /-> h : k < nK  ⊢ (X t a * if a < nK then ↑(if a = k then 1 else 0) else if a < nK + nB then fb e m k (t * nB + (a - nK)) else 0) = … -/ split_ifs <;> first | omega | simp [*,mul_comm]
      rw [Finset.mem_range] at h
      --> h : k < nK
      simp only [p,Finset.sum_add_distrib]; rw [swin _ _ _ (by omega)]
      --> ⊢ (∑ x ∈ range N, if x = k then X t k else 0) + ∑ a ∈ range nB, fb e m k (t * nB + (nK + a - nK)) * X t (nK + a) = X (t + 1) k
      simp [X,h,show k< N by omega,add_mul,Finset.sum_range_add]
    --> ⊢ (∑ x ∈ range N, …) = ∑ x ∈ range nr, X (t + 1) (nK + x) * u (nK + x)
    · rw [Finset.sum_range_add,Finset.sum_eq_zero (by intro a h; simp at h; simp [h.not_ge]),zero_add]
      --> ⊢ (∑ x ∈ range nr, X t (nK + nB + x) * if nK + nB ≤ nK + nB + x then u (nK + nB + x - nB) else 0) = …
      refine Finset.sum_congr rfl fun a _ => ?_
      --> a : ℕ;  x✝ : a ∈ range nr
      --> ⊢ (X t (nK + nB + a) * if nK + nB ≤ nK + nB + a then u (nK + nB + a - nB) else 0) = X (t + 1) (nK + a) * u (nK + a)
      rw [if_pos (by omega),show nK+nB+a-nB=nK+a by omega,add_assoc,Xa,Xa]; congr 2; /-> ⊢ t * nB + (nB + a) = (t + 1) * nB + a -/ ring
  have st t : qf N (MM e m t) (X t)=V (t+1)-V t+∑ q ∈ range nB, c (t*nB+q) := by
    have ad (A B : ℕ → ℕ → ℝ) : qf N (fun a b => A a b+B a b) (X t)=qf N A (X t)+qf N B (X t) := by simp only [qf,mul_add,Finset.sum_add_distrib]
    have sb (A B : ℕ → ℕ → ℝ) : qf N (fun a b => A a b-B a b) (X t)=qf N A (X t)-qf N B (X t) := by simp only [qf,mul_sub,Finset.sum_sub_distrib]
    have sy n (A : ℕ → ℕ → ℝ) (u v : ℕ → ℝ) : ∑ a ∈ range N, u a*∑ b ∈ range n, v b*A a b=∑ b ∈ range n, v b*∑ a ∈ range N, u a*A a b := by
      simp only [Finset.mul_sum]; rw [Finset.sum_comm]; congr! 2; /-> a✝¹ : x✝¹ ∈ range n;  a✝ : x✝ ∈ range N  ⊢ u x✝ * (v x✝¹ * A x✝ x✝¹) = v x✝¹ * (u x✝ * A x✝ x✝¹) -/ ring
    unfold MM; simp only []
    rw [ad,ad,ad,sb,add_assoc,add_assoc]
    refine congrArg₂ _ (congrArg₂ _ ?_ ?_) ?_
    --> ⊢ qf N (fun a b => ∑ k ∈ range nK, LL e m t k a * A2 e m t k b + if nK + nB ≤ a then A1 e m t (a - nB) b else 0) (X t) = V (t + 1)
    · rw [qf,sy]; simp only [A2,fun b => ap t (A1 e m t · b)]; rw [sy]; simp only [A1,ap]; /-> ⊢ ∑ x ∈ range (nK + nr), X (t + 1) x * ∑ a ∈ range (nK + nr), X (t + 1) a * PM e m (t + 1) x a = V (t + 1) -/ rfl
    --> ⊢ qf N (fun a b => if a < nK + nr then if b < nK + nr then PM e m t a b else 0 else 0) (X t) = V t
    · simp only [qf,mul_ite,mul_zero,Finset.sum_ite_irrel,Finset.sum_const_zero,slt N (nK+nr) (by omega)]; /-> ⊢ ∑ a ∈ range (nK + nr), X t a * ∑ a_1 ∈ range (nK + nr), X t a_1 * PM e m t a a_1 = V t -/ rfl
    --> ⊢ qf N (fun a b => if nK ≤ a ∧ a < nK + nB then sten e m (t * nB + (a - nK)) a b else 0) (X t) + (qf N (fun a b => if nK + 1 ≤ a ∧ a < nK + 1 + nB then if b = a then fr e (t * nB + (a - (nK + 1))) else 0 else 0) (X t) + qf N (fun a b => if nK + nr ≤ a ∧ a < nK + nr + nB then if b = a then fz e (t * nB + (a - (nK + nr))) else 0 else 0) (X t)) = ∑ q ∈ range nB, c (t * nB + q)
    · simp only [qf,mul_ite,mul_zero,Finset.sum_ite_irrel,Finset.sum_const_zero]
      iterate 3 rw [swin _ _ _ (by omega)]
      --> ⊢ ∑ a ∈ range nB, X t (nK + a) * ∑ x ∈ range N, X t x * sten e m (t * nB + (nK + a - nK)) (nK + a) x + ((∑ a ∈ range nB, X t (nK + 1 + a) * ∑ x ∈ range N, if x = nK + 1 + a then X t x * fr e (t * nB + (nK + 1 + a - (nK + 1))) else 0) + ∑ a ∈ range nB, X t (nK + nr + a) * ∑ x ∈ range N, if x = nK + nr + a then X t x * fz e (t * nB + (nK + nr + a - (nK + nr))) else 0) = ∑ q ∈ range nB, c (t * nB + q)
      simp only [← Finset.sum_add_distrib]
      --> ⊢ ∑ x ∈ range nB, (X t (nK + x) * ∑ x_1 ∈ range N, X t x_1 * sten e m (t * nB + (nK + x - nK)) (nK + x) x_1 + ((X t (nK + 1 + x) * ∑ x_1 ∈ range N, if x_1 = nK + 1 + x then X t x_1 * fr e (t * nB + (nK + 1 + x - (nK + 1))) else 0) + X t (nK + nr + x) * ∑ x_1 ∈ range N, if x_1 = nK + nr + x then X t x_1 * fz e (t * nB + (nK + nr + x - (nK + nr))) else 0)) = ∑ q ∈ range nB, c (t * nB + q)
      refine Finset.sum_congr rfl fun q h => ?_
      --> q : ℕ;  h : q ∈ range nB
      --> ⊢ X t (nK + q) * ∑ x ∈ range N, X t x * sten e m (t * nB + (nK + q - nK)) (nK + q) x + ((X t (nK + 1 + q) * ∑ x ∈ range N, if x = nK + 1 + q then X t x * fr e (t * nB + (nK + 1 + q - (nK + 1))) else 0) + X t (nK + nr + q) * ∑ x ∈ range N, if x = nK + nr + q then X t x * fz e (t * nB + (nK + nr + q - (nK + nr))) else 0) = c (t * nB + q)
      rw [Finset.mem_range] at h
      --> h : q < nB
      simp only [sten,mul_sub,mul_ite,mul_zero,Finset.sum_sub_distrib,Finset.sum_ite_eq',Finset.mem_range,Nat.add_sub_cancel_left]
      iterate 5 rw [if_pos (by omega)]
      --> ⊢ X t (nK + q) * (X t (nK + q) * (fd e m (t * nB + q) + fr e (t * nB + q) + fz e (t * nB + q))) - X t (nK + q) * (X t (nK + q + 1) * (2 * fr e (t * nB + q))) - X t (nK + q) * (X t (nK + q + nr) * (2 * fz e (t * nB + q))) + (X t (nK + 1 + q) * (X t (nK + 1 + q) * fr e (t * nB + q)) + X t (nK + nr + q) * (X t (nK + nr + q) * fz e (t * nB + q))) = c (t * nB + q)
      simp only [add_assoc,Xa,c]; ring_nf
  have A : 0≤ V 0 := by 
    have s (u : ℕ → ℝ) : ∑ a ∈ range nK, X 0 a*u a=0 := Finset.sum_eq_zero fun a h => by simp [X,Finset.mem_range.1 h]
    simpa only [V,qf,Finset.sum_range_add,s,Xa,zero_mul,zero_add] using qfp H0 x
  have B : V nT≤∑ k ∈ range nK, X nT k^2 := by
    have := qfp H1 (X nT)
    --> this : 0 ≤ qf nK (fun a b => (if b = a then 1.0 else 0) - PM e m nT a b) (X nT)
    norm_num [qf,mul_sub] at this
    --> this : ∑ x ∈ range nK, X nT x * ∑ x_1 ∈ range nK, X nT x_1 * PM e m nT x x_1 ≤ ∑ x ∈ range nK, if x < nK then X nT x * X nT x else 0
    rw [Finset.sum_ite_of_true (by simp)] at this
    --> this : ∑ x ∈ range nK, X nT x * ∑ x_1 ∈ range nK, X nT x_1 * PM e m nT x x_1 ≤ ∑ x ∈ range nK, X nT x * X nT x
    simpa [V,qf,Finset.sum_range_add,Xa,E,z,sq] using this
  have C := Finset.sum_nonneg (s:=range nT) fun t h => (qfp (H t (by simpa using h)) (X t)).trans_eq (st t)
  --> C : 0 ≤ ∑ i ∈ range nT, (V (i + 1) - V i + ∑ q ∈ range nB, c (i * nB + q))
  rw [Finset.sum_add_distrib,Finset.sum_range_sub,← smul2,E] at C
  --> C : 0 ≤ V nT - V 0 + ∑ p ∈ range (nz * nr), c p
  rw [Finset.sum_congr rfl (g:=fun k => (∑ p ∈ range (nz*nr), fb e m k p*x p)^2) fun k h => by simp only [X,if_pos (Finset.mem_range.1 h),E]] at B
  --> B : V nT ≤ ∑ k ∈ range nK, (∑ p ∈ range (nz * nr), fb e m k p * x p) ^ 2
  linarith
def S2 (f : ℕ → ℕ → ℝ) := ∑ i ∈ range nr, ∑ j ∈ range nz, f i j
def Qd (e) (x : ℕ → ℕ → ℝ) (i j) := dg e i j*x i j^2+gr e i j*(x (i+1) j-x i j)^2+gz e i j*(x i (j+1)-x i j)^2
lemma disc (F : Facts) {e} (he : e<2) (m : ℕ) (hm : m<2) (x : ℕ → ℕ → ℝ) : 0≤ S2 (fun i j => Qd e x i j+m*an e i j*x i j^2)+∑ k ∈ range nK, (S2 fun i j => (if m=0 then bb e k i j*(mr e i*mz e j) else 0)*x i j)^2 := by
  have d {i} (j) (h : i< nr) : (j*nr+i)%nr=i ∧ (j*nr+i)/nr=j := ⟨by simp [Nat.mod_eq_of_lt h],by rw [add_comm,Nat.add_mul_div_right _ _ (by omega),Nat.div_eq_of_lt h,zero_add]⟩
  let y p := if p< nz*nr then x (p%nr) (p/nr) else 0
  have Y {i j} (h : i< nr) (k : j< nz) : y (j*nr+i)=x i j := by simp only [y,d j h]; /-> ⊢ (if j * nr + i < nz * nr then x i j else 0) = x i j -/ exact if_pos (by nlinarith)
  have S {f : ℕ → ℝ} {g : ℕ → ℕ → ℝ} (h : ∀ i< nr, ∀ j< nz, f (j*nr+i)=g i j) : ∑ p ∈ range (nz*nr), f p=S2 g := by
    rw [smul2,Finset.sum_comm]; /-> ⊢ ∑ y ∈ range nr, ∑ x ∈ range nz, f (x * nr + y) = S2 g -/ exact Finset.sum_congr rfl fun i a => Finset.sum_congr rfl fun j b => h i (by simpa using a) j (by simpa using b)
  refine (ricc F he hm y (by simp [y])).trans_eq (congrArg₂ _ (S fun i h j k => ?_) (Finset.sum_congr rfl fun _ _ => congrArg (·^2) (S fun i h j k => ?_)))
  --> i : ℕ;  h : i < nr;  j : ℕ;  k : j < nz
  --> ⊢ fd e m (j * nr + i) * y (j * nr + i) ^ 2 + fr e (j * nr + i) * (y (j * nr + i + 1) - y (j * nr + i)) ^ 2 + fz e (j * nr + i) * (y (j * nr + i + nr) - y (j * nr + i)) ^ 2 = …
  · simp only [fd,fr,fz,d j h,Y h k,Qd]
    --> ⊢ (dg e i j + ↑m * an e i j) * x i j ^ 2 + gr e i j * (y (j * nr + i + 1) - x i j) ^ 2 + gz e i j * (y (j * nr + i + nr) - x i j) ^ 2 = dg e i j * x i j ^ 2 + gr e i j * (x (i + 1) j - x i j) ^ 2 + gz e i j * (x i (j + 1) - x i j) ^ 2 + ↑m * an e i j * x i j ^ 2
    have a : gr e i j*(y (j*nr+i+1)-x i j)^2=gr e i j*(x (i+1) j-x i j)^2 := by
      by_cases l : i+1< nr; rw [← Y l k]; rfl; /-> l : ¬i + 1 < nr -/ simp [gr,l]
    have b : gz e i j*(y (j*nr+i+nr)-x i j)^2=gz e i j*(x i (j+1)-x i j)^2 := by
      by_cases l : j+1< nz; rw [← Y h l]; ring_nf; /-> l : ¬j + 1 < nz -/ simp [gz,l]
    linarith
  --> x✝ : x✝¹ ∈ range nK;  i : ℕ;  h : i < nr;  j : ℕ;  k : j < nz
  --> ⊢ fb e m x✝¹ (j * nr + i) * y (j * nr + i) = (if m = 0 then bb e x✝¹ i j * (mr e i * mz e j) else 0) * x i j
  · simp only [fb,d j h,Y h k]
lemma S2le {f g : ℕ → ℕ → ℝ} (h : ∀ i< nr, ∀ j< nz, f i j≤ g i j) : S2 f≤ S2 g := Finset.sum_le_sum fun i a => Finset.sum_le_sum fun j b => h i (by simpa using a) j (by simpa using b)
lemma S2eq {f g : ℕ → ℕ → ℝ} (h : ∀ i< nr, ∀ j< nz, f i j=g i j) : S2 f=S2 g := (S2le fun i a j b => (h i a j b).le).antisymm (S2le fun i a j b => (h i a j b).ge)
lemma S2add (f g : ℕ → ℕ → ℝ) : S2 (fun i j => f i j+g i j)=S2 f+S2 g := by simp only [S2,Finset.sum_add_distrib]
lemma S2mul (c) (f : ℕ → ℕ → ℝ) : S2 (fun i j => c*f i j)=c*S2 f := by simp only [S2,Finset.mul_sum]
lemma S2int {α : Type} [MeasurableSpace α] {μ : Measure α} {f : ℕ → ℕ → α → ℝ} (h : ∀ i j, Integrable (f i j) μ) : ∫ x, S2 (fun i j => f i j x) ∂μ=S2 fun i j => ∫ x, f i j x ∂μ := by
  unfold S2; rw [integral_finsetSum _ fun i _ => integrable_finsetSum _ fun j _ => h i j]; /-> ⊢ ∑ i ∈ range nr, ∫ (a : α), ∑ i_1 ∈ range nz, f i i_1 a ∂μ = ∑ i ∈ range nr, ∑ j ∈ range nz, (fun i j => ∫ (x : α), f i j x ∂μ) i j -/ simp only [integral_finsetSum _ fun j _ => h _ j]
lemma idx {i n a s : ℕ} (h : i< n) (k : a< s) : i*s+a< n*s := by nlinarith
abbrev CC (e i j) := Rc (rc e) (zc e) i j
abbrev μc (e i j) := ν2.restrict (CC e i j)
def av (e) (f : ℝ×ℝ → ℝ) (i j) := (∫ p, f p ∂μc e i j)/(mr e i*mz e j)
def WL (e i j a b) := wl e (ub e i j) (wrow e i j (j*ns+b)) (i*ns+a) (j*ns+b)
def Box (e) := Ioc (rc e 0) (rc e nr) ×ˢ Ioc (zc e 0) (zc e nz)
def Dom (e) (G f u v w : ℝ×ℝ → ℝ) := (∀ p, 0< p.1 → p ∉ Box e → 0≤ G p) ∧ ∀ i< nr, ∀ j< nz, ∀ a< ns, ∀ b< ns, ∀ p ∈ Rc (rf e) (zf e) (i*ns+a) (j*ns+b), 0.49992*u p^2+az e j*v p^2+0.49992*w p^2-lam e i j*f p^2+WL e i j a b*f p^2≤ G p
def rad2 (x : Space) : ℝ×ℝ := (√(x 0^2+x 1^2),x 2)
def bf (e) (c : ℕ → ℕ → ℝ) (x : Space) := S2 fun i j => (CC e i j).indicator (fun _ => c i j) (rad2 x)
lemma rad2m : Measurable rad2 := by unfold rad2; /-> ⊢ Measurable fun x => (√(x.ofLp 0 ^ 2 + x.ofLp 1 ^ 2), x.ofLp 2) -/ fun_prop
lemma bfm (e c) : Measurable (bf e c) := by unfold bf S2; /-> ⊢ Measurable fun x => ∑ i ∈ range nr, ∑ j ∈ range nz, (fun i j => (CC e i j).indicator (fun x => c i j) (rad2 x)) i j -/ exact Finset.measurable_sum _ fun _ _ => Finset.measurable_sum _ fun _ _ => (measurable_const.indicator Rcm).comp rad2m
lemma cyl2 (φ) (p : ℝ×ℝ) : cyl φ p 0^2+cyl φ p 1^2=p.1^2 := by simp [cyl]; /-> ⊢ (p.1 * cos φ) ^ 2 + (p.1 * sin φ) ^ 2 = p.1 ^ 2 -/ linear_combination p.1^2*cos_sq_add_sin_sq φ
lemma bfI (e c) {f : Space → ℝ} (h : Continuous f) : HI (fun x => bf e c x*f x) (S2 fun i j => c i j*∫ φ, ∫ p, f (cyl φ p) ∂μc e i j ∂μa) := by
  simp only [bf,S2,Finset.sum_mul]
  --> ⊢ HI (fun x => ∑ x_1 ∈ range nr, ∑ i ∈ range nz, (CC e x_1 i).indicator (fun x => c x_1 i) (rad2 x) * f x) (∑ x ∈ range nr, ∑ x_1 ∈ range nz, c x x_1 * ∫ (φ : ℝ), ∫ (p : ℝ × ℝ), f (cyl φ p) ∂μc e x x_1 ∂μa)
  refine HI.sum fun i _ => HI.sum fun j _ => (HI.mul (f:=(rad2 ⁻¹' CC e i j).indicator f) ?_ (c i j)).to (fun x => by simp only [indicator,mem_preimage]; split_ifs <;> simp) rfl
  --> i : ℕ;  x✝¹ : i ∈ range nr;  j : ℕ;  x✝ : j ∈ range nz
  --> ⊢ HI ((rad2 ⁻¹' CC e i j).indicator f) (∫ (φ : ℝ), ∫ (p : ℝ × ℝ), f (cyl φ p) ∂μc e i j ∂μa)
  have E : ∀ᵐ p ∂ν2, ∀ φ, (rad2 ⁻¹' CC e i j).indicator f (cyl φ p)=(CC e i j).indicator (fun p => f (cyl φ p)) p := nrp.mono fun p k φ => by
    --> p : ℝ × ℝ;  k : 0 < p.1;  φ : ℝ
    --> ⊢ (rad2 ⁻¹' CC e i j).indicator f (cyl φ p) = (CC e i j).indicator (fun p => f (cyl φ p)) p
    have : rad2 (cyl φ p)=p := by rw [rad2,cyl2,sqrt_sq k.le]; /-> ⊢ (p.1, (cyl φ p).ofLp 2) = p -/ rfl
    simp only [indicator,mem_preimage,this]
  have I : Integrable ((rad2 ⁻¹' CC e i j).indicator f) := by
    refine (integrable_indicator_iff (rad2m Rcm)).2 ((h.continuousOn.integrableOn_compact (isCompact_closedBall 0 √(rc e (i+1)^2+zc e j^2+zc e (j+1)^2))).mono_set fun x ⟨a,b,d⟩ => ?_)
    --> x : Space;  x✝ : x ∈ rad2 ⁻¹' Ioc (rc e i) (rc e (i + 1)) ×ˢ Ioc (zc e j) (zc e (j + 1))
    --> a : (rad2 x).1 ∈ Ioc (rc e i) (rc e (i + 1));  b : zc e j < (rad2 x).2;  d : (rad2 x).2 ≤ zc e (j + 1)
    --> ⊢ x ∈ Metric.closedBall 0 √(rc e (i + 1) ^ 2 + zc e j ^ 2 + zc e (j + 1) ^ 2)
    rw [mem_closedBall_zero_iff]; apply le_sqrt_of_sq_le; rw [ns3]
    --> ⊢ x.ofLp 0 ^ 2 + x.ofLp 1 ^ 2 + x.ofLp 2 ^ 2 ≤ rc e (i + 1) ^ 2 + zc e j ^ 2 + zc e (j + 1) ^ 2
    have := (sqrt_le_iff.1 a.2).2
    --> this : x.ofLp 0 ^ 2 + x.ofLp 1 ^ 2 ≤ rc e (i + 1) ^ 2
    simp only [rad2] at b d
    --> b : zc e j < x.ofLp 2;  d : x.ofLp 2 ≤ zc e (j + 1)
    rcases le_total 0 (x 2) with l|l <;> nlinarith
  refine ⟨I,?_⟩
  --> ⊢ ∫ (x : Space), (rad2 ⁻¹' CC e i j).indicator f x = ∫ (φ : ℝ), ∫ (p : ℝ × ℝ), f (cyl φ p) ∂μc e i j ∂μa
  rw [cyli I]; congr 1; funext φ
  --> φ : ℝ
  --> ⊢ ∫ (p : ℝ × ℝ), (rad2 ⁻¹' CC e i j).indicator f (cyl φ p) ∂ν2 = ∫ (p : ℝ × ℝ), f (cyl φ p) ∂μc e i j
  rw [← integral_indicator Rcm]; /-> ⊢ … = ∫ (x : ℝ × ℝ), (Ioc (rc e i) (rc e (i + 1)) ×ˢ Ioc (zc e j) (zc e (j + 1))).indicator (fun p => f (cyl φ p)) x ∂ν2 -/ exact integral_congr_ae (E.mono fun p h => h φ)
section
variable (F : Facts) {e : ℕ} (he : e<2)
include F he
lemma rfI : Inc (rf e) (nr*ns) := (F.2.2.1 e he).2.2.2.2.2.2.1
lemma zfI : Inc (zf e) (nz*ns) := (F.2.2.1 e he).2.2.2.2.2.2.2
lemma rcI : Inc (rc e) nr := fun i h => (rfI F he).lt (by nlinarith [(F.2.2.1 e he).1]) (by nlinarith)
lemma zcI : Inc (zc e) nz := fun i h => (zfI F he).lt (by nlinarith [(F.2.2.1 e he).1]) (by nlinarith)
lemma rf0 {i} (h : i≤ nr*ns) : 0≤ rf e i := (F.2.2.1 e he).2.2.1 ▸ (rfI F he).le i.zero_le h
lemma rc0 {i} (h : i< nr) : 0≤ rc e i := rf0 F he (by nlinarith)
lemma cR {i} (h : i< nr) : Cell (νr.restrict (Ioc (rc e i) (rc e (i+1)))) (rc e i) (rc e (i+1)) (mr e i) (2*rc e (i+1)/(rc e i+rc e (i+1))*(rc e (i+1)-rc e i)^2/8) (rl (rc e i) (rc e (i+1))) (rr (rc e i) (rc e (i+1))) (0< rc e i) := cellr (rc0 F he h) (rcI F he i h)
lemma cZ {j} (h : j< nz) : Cell (volume.restrict (Ioc (zc e j) (zc e (j+1)))) (zc e j) (zc e (j+1)) (mz e j) (mz e j^2/8) (mz e j/2) (mz e j/2) True := cellz (zcI F he j h)
lemma cM {i j} (h : i< nr) (k : j< nz) : (μc e i j).real univ=mr e i*mz e j := mass2 (rc0 F he h) (rcI F he i h).le (zcI F he j k).le
lemma harm {i j} (h : i< nr) (k : j< nz) {G f : ℝ×ℝ → ℝ} (I : ∀ a b c d, IntegrableOn G (Ioc a b ×ˢ Ioc c d) ν2) (c : Continuous f) (H : ∀ a< ns, ∀ b< ns, ∀ p ∈ Rc (rf e) (zf e) (i*ns+a) (j*ns+b), WL e i j a b*f p^2≤ G p) : (∫ p, f p ∂μc e i j)^2/hs e i j≤∫ p, G p ∂μc e i j := by
  have r : Inc (fun a => rf e (i*ns+a)) ns := fun a l => rfI F he _ (idx h l)
  have z : Inc (fun a => zf e (j*ns+a)) ns := fun a l => zfI F he _ (idx k l)
  let M a b := (r2 e (i*ns+a+1)-r2 e (i*ns+a))*((zf e (j*ns+b+1)-zf e (j*ns+b))/2)
  have m a (l : a< ns) b (n : b< ns) : (ν2.restrict (Rc (rf e) (zf e) (i*ns+a) (j*ns+b))).real univ=M a b := (mass2 (rf0 F he (idx h l).le) (r a l).le (z b n).le).trans (by simp only [M,r2,add_assoc]; /-> a : ℕ;  l : a < ns;  b : ℕ;  n : b < ns  ⊢ (rf e (i * ns + (a + 1)) ^ 2 - rf e (i * ns + a) ^ 2) / 2 * (zf e (j * ns + (b + 1)) - zf e (j * ns + b)) = (rf e (i * ns + (a + 1)) ^ 2 - rf e (i * ns + a) ^ 2) * ((zf e (j * ns + (b + 1)) - zf e (j * ns + b)) / 2) -/ ring)
  have E : hs e i j=∑ a ∈ range ns, ∑ b ∈ range ns, hterm (M a b) (WL e i j a b) := Finset.sum_comm
  have N a (l : a ∈ range ns) b (n : b ∈ range ns) : 0≤ hterm (M a b) (WL e i j a b) := by
    rw [← m a (by simpa using l) b (by simpa using n)]; unfold hterm; /-> ⊢ 0 ≤ if 0 < WL e i j a b then (ν2.restrict (Rc (rf e) (zf e) (i * ns + a) (j * ns + b))).real univ / WL e i j a b else ↑(10 ^ 15) * ↑(10 ^ 15) -/ split_ifs <;> positivity
  have T t : 2*t*(∫ p, f p ∂μc e i j)-t^2*hs e i j≤∫ p, G p ∂μc e i j := by
    have A := splt r z I
    --> A : ∫ (p : ℝ × ℝ) in Ioc (rf e (i * ns + 0)) (rf e (i * ns + ns)) ×ˢ Ioc (zf e (j * ns + 0)) (zf e (j * ns + ns)), G p ∂ν2 = ∑ i_1 ∈ range ns, ∑ j_1 ∈ range ns, ∫ (p : ℝ × ℝ) in Rc (fun a => rf e (i * ns + a)) (fun a => zf e (j * ns + a)) i_1 j_1, G p ∂ν2
    have B := splt r z (G:=f) fun _ _ _ _ => ci c
    --> B : ∫ (p : ℝ × ℝ) in Ioc (rf e (i * ns + 0)) (rf e (i * ns + ns)) ×ˢ Ioc (zf e (j * ns + 0)) (zf e (j * ns + ns)), f p ∂ν2 = ∑ i_1 ∈ range ns, ∑ j_1 ∈ range ns, ∫ (p : ℝ × ℝ) in Rc (fun a => rf e (i * ns + a)) (fun a => zf e (j * ns + a)) i_1 j_1, f p ∂ν2
    simp only [add_zero,← add_one_mul] at A B
    --> A : ∫ (p : ℝ × ℝ) in Ioc (rf e (i * ns)) (rf e ((i + 1) * ns)) ×ˢ Ioc (zf e (j * ns)) (zf e ((j + 1) * ns)), G p ∂ν2 = …
    --> B : ∫ (p : ℝ × ℝ) in Ioc (rf e (i * ns)) (rf e ((i + 1) * ns)) ×ˢ Ioc (zf e (j * ns)) (zf e ((j + 1) * ns)), f p ∂ν2 = …
    erw [A,B,E]
    --> ⊢ 2 * t * ∑ i_1 ∈ range ns, ∑ j_1 ∈ range ns, ∫ (p : ℝ × ℝ) in Rc (fun a => rf e (i * ns + a)) (fun a => zf e (j * ns + a)) i_1 j_1, f p ∂ν2 - t ^ 2 * ∑ a ∈ range ns, ∑ b ∈ range ns, hterm (M a b) (WL e i j a b) ≤ ∑ i_1 ∈ range ns, ∑ j_1 ∈ range ns, ∫ (p : ℝ × ℝ) in Rc (fun a => rf e (i * ns + a)) (fun a => zf e (j * ns + a)) i_1 j_1, G p ∂ν2
    simp only [Finset.mul_sum,← Finset.sum_sub_distrib]
    --> ⊢ ∑ x ∈ range ns, ∑ x_1 ∈ range ns, (2 * t * ∫ (p : ℝ × ℝ) in Rc (fun a => rf e (i * ns + a)) (fun a => zf e (j * ns + a)) x x_1, f p ∂ν2 - t ^ 2 * hterm (M x x_1) (WL e i j x x_1)) ≤ …
    refine Finset.sum_le_sum fun a l => Finset.sum_le_sum fun b n => ?_
    --> a : ℕ;  l : a ∈ range ns;  b : ℕ;  n : b ∈ range ns
    --> ⊢ 2 * t * ∫ (p : ℝ × ℝ) in Rc (fun a => rf e (i * ns + a)) (fun a => zf e (j * ns + a)) a b, f p ∂ν2 - t ^ 2 * hterm (M a b) (WL e i j a b) ≤ ∫ (p : ℝ × ℝ) in Rc (fun a => rf e (i * ns + a)) (fun a => zf e (j * ns + a)) a b, G p ∂ν2
    have w : 0< WL e i j a b := by
      by_contra w
      --> w : ¬0 < WL e i j a b  ⊢ False
      have := ((Finset.single_le_sum (N a l) n).trans (Finset.single_le_sum (fun a l => Finset.sum_nonneg (N a l)) l)).trans_lt (E ▸ (F.2.2.2.2.1 e he i h j k).2.2.2)
      --> this : hterm (M a b) (WL e i j a b) < ↑(10 ^ 15)
      norm_num [hterm,w] at this
    rw [Finset.mem_range] at l n
    --> l : a < ns;  n : b < ns
    have := setIntegral_mono_on (f:=fun p => 2*t*f p-t^2/WL e i j a b) (ci (by fun_prop)) (I _ _ _ _) Rcm fun p q => le_trans (by field_simp; nlinarith [sq_nonneg (WL e i j a b*f p-t)]) (H a l b n p q)
    --> this : ∫ (x : ℝ × ℝ) in Ioc (rf e (i * ns + a)) (rf e (i * ns + a + 1)) ×ˢ Ioc (zf e (j * ns + b)) (zf e (j * ns + b + 1)), 2 * t * f x - t ^ 2 / WL e i j a b ∂ν2 ≤ ∫ (x : ℝ × ℝ) in Ioc (rf e (i * ns + a)) (rf e (i * ns + a + 1)) ×ˢ Ioc (zf e (j * ns + b)) (zf e (j * ns + b + 1)), G x ∂ν2
    lin at this; rw [m a l b n] at this
    --> this : 2 * t * ∫ (a : ℝ × ℝ) in …, f a ∂ν2 - M a b * t ^ 2 / WL e i j a b ≤ …
    refine le_of_eq_of_le ?_ this
    --> ⊢ … = 2 * t * ∫ (a : ℝ × ℝ) in Ioc (rf e (i * ns + a)) (rf e (i * ns + a + 1)) ×ˢ Ioc (zf e (j * ns + b)) (zf e (j * ns + b + 1)), f a ∂ν2 - M a b * t ^ 2 / WL e i j a b
    simp only [hterm,if_pos w,Rc,add_assoc]; /-> ⊢ 2 * t * ∫ (p : ℝ × ℝ) in Ioc (rf e (i * ns + a)) (rf e (i * ns + (a + 1))) ×ˢ Ioc (zf e (j * ns + b)) (zf e (j * ns + (b + 1))), f p ∂ν2 - t ^ 2 * (M a b / WL e i j a b) = 2 * t * ∫ (p : ℝ × ℝ) in Ioc (rf e (i * ns + a)) (rf e (i * ns + (a + 1))) ×ˢ Ioc (zf e (j * ns + b)) (zf e (j * ns + (b + 1))), f p ∂ν2 - M a b * t ^ 2 / WL e i j a b -/ ring
  refine le_of_eq_of_le ?_ (T ((∫ p, f p ∂μc e i j)/hs e i j))
  --> ⊢ … = 2 * ((∫ (p : ℝ × ℝ), f p ∂μc e i j) / hs e i j) * ∫ (p : ℝ × ℝ), f p ∂μc e i j - ((∫ (p : ℝ × ℝ), f p ∂μc e i j) / hs e i j) ^ 2 * hs e i j
  by_cases q : hs e i j=0; simp [q]; field_simp; /-> q : ¬hs e i j = 0  ⊢ (∫ (p : ℝ × ℝ), f p ∂μc e i j) ^ 2 = (∫ (p : ℝ × ℝ), f p ∂μc e i j) ^ 2 * (2 - 1) -/ ring
lemma plane {G f u v w : ℝ×ℝ → ℝ} (I : Integrable G ν2) (fc : Continuous f) (uc : Continuous u) (vc : Continuous v) (wc : Continuous w) (du : ∀ x y, HasDerivAt (fun x => f (x,y)) (u (x,y)) x) (dv : ∀ x y, HasDerivAt (fun y => f (x,y)) (v (x,y)) y) (H : Dom e G f u v w) : S2 (fun i j => Qd e (av e f) i j+an e i j*av e (fun p => p.1*w p) i j^2)≤∫ p, G p ∂ν2 := by
  have P := F.2.2.2.2.1 e he
  --> P : ∀ i < nr, ∀ j < nz, 0 ≤ lam e i j ∧ 0 < cr e i j ∧ 0 < cz e i j ∧ hs e i j < ↑(10 ^ 15)
  have X i h j k := (cR F he (i:=i) h).dir (cZ F he (j:=j) k).1 (cZ F he k).2.1 fc uc du
  have Y i h j k := (cZ F he (j:=j) k).dir (F:=fun p => f p.swap) (D:=fun p => v p.swap) (cR F he (i:=i) h).1 (cR F he h).2.1 (by fun_prop) (by fun_prop) fun x y => dv y x
  simp only [integral_prod_swap f,integral_prod_swap (f ·^2),integral_prod_swap (v ·^2)] at Y
  simp only [Measure.prod_restrict,Prod.swap_prod_mk,mul_comm (mz e _) (mr e _)] at X Y
  have A : S2 (fun i j => gr e i j*(av e f (i+1) j-av e f i j)^2)≤ S2 fun i j => cr e i j*∫ p, u p^2 ∂μc e i j := by
    unfold S2; rw [Finset.sum_comm,Finset.sum_comm (s:=range nr)]
    --> ⊢ ∑ y ∈ range nz, ∑ x ∈ range nr, gr e x y * (av e f (x + 1) y - av e f x y) ^ 2 ≤ ∑ y ∈ range nz, ∑ x ∈ range nr, cr e x y * ∫ (p : ℝ × ℝ), u p ^ 2 ∂μc e x y
    refine Finset.sum_le_sum fun j k => ?_
    --> j : ℕ;  k : j ∈ range nz
    --> ⊢ ∑ x ∈ range nr, gr e x j * (av e f (x + 1) j - av e f x j) ^ 2 ≤ ∑ x ∈ range nr, cr e x j * ∫ (p : ℝ × ℝ), u p ^ 2 ∂μc e x j
    rw [Finset.mem_range] at k
    --> k : j < nz
    exact chain nr _ (av e f · j) (fun i => (∫ y in Ioc (zc e j) (zc e (j+1)), f (rc e i,y))/mz e j) (fun i => rl (rc e i) (rc e (i+1))/(cr e i j*mz e j)) _ fun i h p q o => (X i h j k).2 _ (P i h j k).2.1 p q (o.imp_left fun l => (rc0 F he (l.trans h)).trans_lt ((rcI F he).lt l h.le))
  have B : S2 (fun i j => gz e i j*(av e f i (j+1)-av e f i j)^2)≤ S2 fun i j => cz e i j*∫ p, v p^2 ∂μc e i j := by
    refine Finset.sum_le_sum fun i h => ?_
    --> i : ℕ;  h : i ∈ range nr  ⊢ ∑ j ∈ range nz, (fun i j => …) i j ≤ ∑ j ∈ range nz, (fun i j => …) i j
    rw [Finset.mem_range] at h
    --> h : i < nr
    exact chain nz _ (av e f i) (fun j => (∫ y in Ioc (rc e i) (rc e (i+1)), f (y,zc e j) ∂νr)/mr e i) (fun j => mz e j/2/(cz e i j*mr e i)) _ fun j k p q o => (Y i h j k).2 _ (P i h j k).2.2.1 p q (.inl trivial)
  have C : S2 (fun i j => ∫ p, G p ∂μc e i j)≤∫ p, G p ∂ν2 := by
    rw [S2,← splt (rcI F he) (zcI F he) fun _ _ _ _ => I.integrableOn,← integral_indicator Rcm]
    --> ⊢ ∫ (x : ℝ × ℝ), (Ioc (rc e 0) (rc e nr) ×ˢ Ioc (zc e 0) (zc e nz)).indicator G x ∂ν2 ≤ ∫ (p : ℝ × ℝ), G p ∂ν2
    refine integral_mono_ae (I.indicator Rcm) I (nrp.mono fun p h => ?_)
    --> p : ℝ × ℝ;  h : 0 < p.1  ⊢ (Ioc (rc e 0) (rc e nr) ×ˢ Ioc (zc e 0) (zc e nz)).indicator G p ≤ G p
    unfold indicator; split_ifs with k; rfl; /-> k : p ∉ Ioc (rc e 0) (rc e nr) ×ˢ Ioc (zc e 0) (zc e nz)  ⊢ 0 ≤ G p -/ exact H.1 p h k
  suffices S2 (fun i j => dg e i j*av e f i j^2+cr e i j*(∫ p, u p^2 ∂μc e i j)+cz e i j*(∫ p, v p^2 ∂μc e i j)+an e i j*av e (fun p => p.1*w p) i j^2)≤ S2 fun i j => ∫ p, G p ∂μc e i j by
    --> this : (S2 fun i j => dg e i j * av e f i j ^ 2 + cr e i j * ∫ (p : ℝ × ℝ), u p ^ 2 ∂μc e i j + cz e i j * ∫ (p : ℝ × ℝ), v p ^ 2 ∂μc e i j + an e i j * av e (fun p => p.1 * w p) i j ^ 2) ≤ S2 fun i j => ∫ (p : ℝ × ℝ), G p ∂μc e i j
    simp only [Qd,S2add] at this ⊢; /-> this : ((((S2 fun i j => dg e i j * av e f i j ^ 2) + S2 fun i j => …) + S2 fun i j => …) + S2 fun i j => …) ≤ …  ⊢ ((((S2 fun i j => dg e i j * av e f i j ^ 2) + S2 fun i j => gr e i j * (av e f (i + 1) j - av e f i j) ^ 2) + S2 fun i j => gz e i j * (av e f i (j + 1) - av e f i j) ^ 2) + S2 fun i j => …) ≤ ∫ (p : ℝ × ℝ), G p ∂ν2 -/ linarith
  refine S2le fun i h j k => ?_
  --> i : ℕ;  h : i < nr;  j : ℕ;  k : j < nz  ⊢ … ≤ ∫ (p : ℝ × ℝ), G p ∂μc e i j
  have m := (cR F he h).2.1; have n := (cZ F he k).2.1; have l := (P i h j k).1
  --> m : 0 < mr e i;  n : 0 < mz e j;  l : 0 ≤ lam e i j
  have a := harm F he h k (G:=fun p => G p-(0.49992*u p^2+az e j*v p^2+0.49992*w p^2-lam e i j*f p^2)) (fun _ _ _ _ => I.integrableOn.sub (ci (by fun_prop))) fc fun a l b n p q => by linarith [H.2 i h j k a l b n p q]
  --> a : (∫ (p : ℝ × ℝ), f p ∂μc e i j) ^ 2 / hs e i j ≤ ∫ (p : ℝ × ℝ), G p - (0.49992 * u p ^ 2 + az e j * v p ^ 2 + 0.49992 * w p ^ 2 - lam e i j * f p ^ 2) ∂μc e i j
  rw [integral_sub I.restrict (ci (by fun_prop))] at a; lin at a
  --> a : … ≤ ∫ (a : ℝ × ℝ) in CC e i j, G a ∂ν2 - (0.49992 * ∫ (a : ℝ × ℝ) in CC e i j, u a ^ 2 ∂ν2 + az e j * ∫ (a : ℝ × ℝ) in CC e i j, v a ^ 2 ∂ν2 + 0.49992 * ∫ (a : ℝ × ℝ) in CC e i j, w a ^ 2 ∂ν2 - lam e i j * ∫ (a : ℝ × ℝ) in CC e i j, f a ^ 2 ∂ν2)
  have b := efron (cR F he h).1 (cZ F he k).1 fc
  rw [Measure.prod_restrict] at b
  have c : dg e i j*av e f i j^2=(∫ p, f p ∂μc e i j)^2/hs e i j-lam e i j*((∫ p, f p ∂μc e i j)^2/(mr e i*mz e j)) := by unfold dg av; /-> ⊢ ((mr e i * mz e j) ^ 2 / hs e i j - lam e i j * (mr e i * mz e j)) * ((∫ (p : ℝ × ℝ), f p ∂μc e i j) / (mr e i * mz e j)) ^ 2 = … -/ field_simp
  have d : an e i j*av e (fun p => p.1*w p) i j^2≤0.49992*∫ p, w p^2 ∂μc e i j := by
    have q : ∫ p, p.1^2 ∂μc e i j=(rc e i^2+rc e (i+1)^2)/2*(mr e i*mz e j) := by
      rw [μc,← Measure.prod_restrict,integral_fun_fst (fun x : ℝ => x^2),(cZ F he k).1,nri (rc0 F he h),← intervalIntegral.integral_of_le (rcI F he i h).le]
      --> ⊢ mz e j • ∫ (x : ℝ) in rc e i..rc e (i + 1), x * x ^ 2 = …
      simp [← pow_succ',mr]; /-> ⊢ mz e j * ((rc e (i + 1) ^ 4 - rc e i ^ 4) / (3 + 1)) = (rc e i ^ 2 + rc e (i + 1) ^ 2) / 2 * ((rc e (i + 1) ^ 2 - rc e i ^ 2) / 2 * mz e j) -/ ring
    have r : 0<(rc e i^2+rc e (i+1)^2)/2 := by positivity [(rc0 F he h).trans_lt (rcI F he i h)]
    unfold an; generalize (rc e i^2+rc e (i+1)^2)/2=R at q r ⊢
    --> R : ℝ;  q : ∫ (p : ℝ × ℝ), p.1 ^ 2 ∂μc e i j = R * (mr e i * mz e j);  r : 0 < R
    --> ⊢ 0.49992 * (mr e i * mz e j) / R * av e (fun p => p.1 * w p) i j ^ 2 ≤ …
    obtain ⟨t,T⟩ : ∃ t, t=av e (fun p => p.1*w p) i j/R := ⟨_,rfl⟩
    have := cmono (μc e i j) (f:=fun p => 2*t*(p.1*w p)-t^2*p.1^2) (g:=fun p => w p^2) fun p => by linear_combination sq_nonneg (t*p.1-w p)
    --> this : ∫ (x : ℝ × ℝ), 2 * t * (x.1 * w x) - t ^ 2 * x.1 ^ 2 ∂μc e i j ≤ ∫ (x : ℝ × ℝ), w x ^ 2 ∂μc e i j
    lin at this; grw [← this]; rw [q,T,av]; apply le_of_eq; field_simp; /-> this : 2 * t * ∫ (a : ℝ × ℝ), a.1 * w a ∂μc e i j - t ^ 2 * ∫ (a : ℝ × ℝ), a.1 ^ 2 ∂μc e i j ≤ ∫ (x : ℝ × ℝ), w x ^ 2 ∂μc e i j  ⊢ (∫ (p : ℝ × ℝ), p.1 * w p ∂μc e i j) ^ 2 = (∫ (p : ℝ × ℝ), p.1 * w p ∂μc e i j) ^ 2 * (2 - 1) -/ ring
  unfold cr cz
  --> ⊢ dg e i j * av e f i j ^ 2 + (0.49992 - lam e i j * (2 * rc e (i + 1) / (rc e i + rc e (i + 1)) * (rc e (i + 1) - rc e i) ^ 2 / 8)) * ∫ (p : ℝ × ℝ), u p ^ 2 ∂μc e i j + (az e j - lam e i j * (mz e j ^ 2 / 8)) * ∫ (p : ℝ × ℝ), v p ^ 2 ∂μc e i j + … ≤ ∫ (p : ℝ × ℝ), G p ∂μc e i j
  linear_combination a+c+d+lam e i j*(b+(X i h j k).1+(Y i h j k).1)
lemma angular {x d : ℝ → ℕ → ℕ → ℝ} (k : ∀ i j φ, HasDerivAt (x · i j) (d φ i j) φ) (c : ∀ i j, Continuous (d · i j)) (p : x π=x (-π)) : 0≤(∫ φ, S2 (fun i j => Qd e (x φ) i j+an e i j*d φ i j^2) ∂μa)+(∑ k ∈ range nK, (S2 fun i j => bb e k i j*(mr e i*mz e j)*∫ φ, x φ i j ∂μa)^2)/(2*π) := by
  have xc i j := dcont (k i j)
  --> xc : ∀ (i j : ℕ), Continuous fun x_1 => x x_1 i j
  obtain ⟨m,M⟩ : ∃ m : ℕ → ℕ → ℝ, ∀ i j, ∫ φ, x φ i j ∂μa=2*π*m i j := ⟨fun i j => (∫ φ, x φ i j ∂μa)/(2*π),fun i j => by field_simp⟩
  have A := disc F he 0 (by simp) m
  --> A : 0 ≤ (S2 fun i j => Qd e m i j + ↑0 * an e i j * m i j ^ 2) + ∑ k ∈ range nK, (S2 fun i j => (if 0 = 0 then bb e k i j * (mr e i * mz e j) else 0) * m i j) ^ 2
  have N {f : ℝ → ℝ} (h : ∀ x, 0≤ f x) : 0≤∫ x, f x ∂μa := integral_nonneg h
  have B := N fun φ => disc F he 1 (by simp) fun i j => x φ i j-m i j
  --> B : 0 ≤ ∫ (x_1 : ℝ), (S2 fun i j => Qd e (fun i j => x x_1 i j - m i j) i j + ↑1 * an e i j * (x x_1 i j - m i j) ^ 2) + ∑ k ∈ range nK, (S2 fun i j => (if 1 = 0 then bb e k i j * (mr e i * mz e j) else 0) * (x x_1 i j - m i j)) ^ 2 ∂μa
  simp only [one_ne_zero,if_false,if_true,zero_mul,show S2 (fun _ _ => 0)=0 by simp [S2],sq (0:ℝ),Finset.sum_const_zero,add_zero,Nat.cast_one,Nat.cast_zero,one_mul] at A B
  --> A : 0 ≤ (S2 fun i j => Qd e m i j) + ∑ x ∈ range nK, (S2 fun i j => bb e x i j * (mr e i * mz e j) * m i j) ^ 2
  --> B : 0 ≤ ∫ (x_1 : ℝ), S2 fun i j => … + an e i j * (x x_1 i j - m i j) ^ 2 ∂μa
  rw [S2int fun i j => ci (by unfold Qd; fun_prop)] at B ⊢
  --> B : 0 ≤ S2 fun i j => ∫ (x_1 : ℝ), … ∂μa
  --> ⊢ 0 ≤ (S2 fun i j => ∫ (x_1 : ℝ), Qd e (x x_1) i j + an e i j * d x_1 i j ^ 2 ∂μa) + …
  have A := add_nonneg B (mul_nonneg two_pi_pos.le A)
  --> A : 0 ≤ (S2 fun i j => ∫ (x_1 : ℝ), Qd e (fun i j => x x_1 i j - m i j) i j + an e i j * (x x_1 i j - m i j) ^ 2 ∂μa) + 2 * π * ((S2 fun i j => Qd e m i j) + …)
  rw [mul_add,← add_assoc,← S2mul,← S2add] at A
  --> A : 0 ≤ (S2 fun i j => … + 2 * π * Qd e m i j) + 2 * π * …
  refine A.trans (add_le_add (S2le fun i h j l => ?_) (le_of_eq ?_))
  --> i : ℕ;  h : i < nr;  j : ℕ;  l : j < nz
  --> ⊢ ∫ (x_1 : ℝ), Qd e (fun i j => x x_1 i j - m i j) i j + an e i j * (x x_1 i j - m i j) ^ 2 ∂μa + 2 * π * Qd e m i j ≤ …
  · have W := wirt (fun φ => (k i j φ).sub_const (m i j)) (c i j) (by rw [p]) (by lin; rw [M,amass]; /-> ⊢ 2 * π * m i j - 2 * π * m i j = 0 -/ ring)
    --> W : ∫ (x_1 : ℝ), (x x_1 i j - m i j) ^ 2 ∂μa ≤ ∫ (x : ℝ), d x i j ^ 2 ∂μa
    have : 0≤ an e i j := by unfold an; /-> ⊢ 0 ≤ 0.49992 * (mr e i * mz e j) / ((rc e i ^ 2 + rc e (i + 1) ^ 2) / 2) -/ positivity [(cR F he h).2.1,(cZ F he l).2.1]
    simp only [Qd,sub_sub_sub_comm (x _ _ _) (m _ _)]; lin
    simp (disch := fun_prop) only [vq] at W ⊢; lin; simp only [M,amass] at W ⊢
    --> W : ∫ (x_1 : ℝ), x x_1 i j ^ 2 ∂μa - 2 * m i j * (2 * π * m i j) + 2 * π * m i j ^ 2 ≤ ∫ (x : ℝ), d x i j ^ 2 ∂μa
    --> ⊢ (long)
    linear_combination an e i j*W
  --> ⊢ 2 * π * ∑ x ∈ range nK, (S2 fun i j => bb e x i j * (mr e i * mz e j) * m i j) ^ 2 = …
  · simp only [M,mul_left_comm _ (2*π),S2mul (2*π),mul_pow _ (S2 _),← Finset.mul_sum]; /-> ⊢ … = ((2 * π) ^ 2 * ∑ i ∈ range nK, (S2 fun i_1 j => bb e i i_1 j * (mr e i_1 * mz e j) * m i_1 j) ^ 2) / (2 * π) -/ field_simp
lemma bf2 (k) : HI (fun x => bf e (bb e k) x^2) (2*π*tr e k) := by
  refine (bfI e (fun i j => bb e k i j^2) (continuous_const (y:=1))).to (fun x => ?_) ?_
  --> x : Space  ⊢ bf e (fun i j => bb e k i j ^ 2) x * 1 = bf e (bb e k) x ^ 2
  · simp only [bf,S2,← Finset.sum_product',mul_one]
    --> ⊢ ∑ x_1 ∈ range nr ×ˢ range nz, (CC e x_1.1 x_1.2).indicator (fun x => bb e k x_1.1 x_1.2 ^ 2) (rad2 x) = (∑ x_1 ∈ range nr ×ˢ range nz, (CC e x_1.1 x_1.2).indicator (fun x => bb e k x_1.1 x_1.2) (rad2 x)) ^ 2
    by_cases h : ∃ p ∈ range nr ×ˢ range nz, rad2 x ∈ CC e p.1 p.2
    --> h : ∃ p ∈ range nr ×ˢ range nz, rad2 x ∈ CC e p.1 p.2
    · obtain ⟨p,a,b⟩ := h
      --> p : ℕ × ℕ;  a : p ∈ range nr ×ˢ range nz;  b : rad2 x ∈ CC e p.1 p.2
      iterate 2 rw [Finset.sum_eq_single_of_mem p a fun q c d => indicator_of_notMem (fun l => d (Rcu (rcI F he) (zcI F he) c a l b)) _,indicator_of_mem b]
    --> h : ¬∃ p ∈ range nr ×ˢ range nz, rad2 x ∈ CC e p.1 p.2
    · iterate 2 rw [Finset.sum_eq_zero fun q c => indicator_of_notMem (fun l => h ⟨q,c,l⟩) _]
      --> ⊢ 0 = 0 ^ 2
      simp
  --> ⊢ (S2 fun i j => bb e k i j ^ 2 * ∫ (φ : ℝ), ∫ (p : ℝ × ℝ), 1 ∂μc e i j ∂μa) = 2 * π * tr e k
  · refine (S2eq fun i h j l => ?_).trans (S2mul _ _)
    --> i : ℕ;  h : i < nr;  j : ℕ;  l : j < nz
    --> ⊢ bb e k i j ^ 2 * ∫ (φ : ℝ), ∫ (p : ℝ × ℝ), 1 ∂μc e i j ∂μa = 2 * π * (bb e k i j ^ 2 * (mr e i * mz e j))
    simp only [integral_const,cM F he h l,amass,smul_eq_mul]; /-> ⊢ bb e k i j ^ 2 * (2 * π * (mr e i * mz e j * 1)) = 2 * π * (bb e k i j ^ 2 * (mr e i * mz e j)) -/ ring
lemma solid {G f : Space → ℝ} (I : Integrable G) (s : Sm f) (H : ∀ φ, Dom e (fun p => G (cyl φ p)) (fun p => f (cyl φ p)) (fun p => cos φ*Dv (ev 0) f (cyl φ p)+sin φ*Dv (ev 1) f (cyl φ p)) (fun p => Dv (ev 2) f (cyl φ p)) (fun p => cos φ*Dv (ev 1) f (cyl φ p)-sin φ*Dv (ev 0) f (cyl φ p))) : 0≤(∫ x, G x)+(∑ k ∈ range nK, (∫ x, bf e (bb e k) x*f x)^2)/(2*π) := by
  have fc := s.d.continuous
  --> fc : Continuous f
  have c0 := s.c (ev 0); have c1 := s.c (ev 1); have c2 := s.c (ev 2)
  --> c0 : Continuous (Dv (ev 0) f);  c1 : Continuous (Dv (ev 1) f);  c2 : Continuous (Dv (ev 2) f)
  have D {a b c : ℝ → ℝ} {u v w t} (h : HasDerivAt a u t) (k : HasDerivAt b v t) (l : HasDerivAt c w t) : HasDerivAt (fun t => f !₂[a t,b t,c t]) (u*Dv (ev 0) f !₂[a t,b t,c t]+v*Dv (ev 1) f !₂[a t,b t,c t]+w*Dv (ev 2) f !₂[a t,b t,c t]) t := by
    have e t : !₂[a t,b t,c t]=a t•ev 0+b t•ev 1+c t•ev 2 := by ext i; /-> i : Fin 3  ⊢ !₂[a t, b t, c t].ofLp i = (a t • ev 0 + b t • ev 1 + c t • ev 2).ofLp i -/ fin_cases i <;> simp [ev]
    simp only [e]
    --> ⊢ HasDerivAt (fun t => f (a t • ev 0 + b t • ev 1 + c t • ev 2)) (u * Dv (ev 0) f (a t • ev 0 + b t • ev 1 + c t • ev 2) + v * Dv (ev 1) f (a t • ev 0 + b t • ev 1 + c t • ev 2) + w * Dv (ev 2) f (a t • ev 0 + b t • ev 1 + c t • ev 2)) t
    exact ((s.d _).hasFDerivAt.comp_hasDerivAt t (((h.smul_const (ev 0)).add (k.smul_const (ev 1))).add (l.smul_const (ev 2)))).congr_deriv (by simp [Dv])
  have J := cylm.integrable_comp_of_integrable I
  --> J : Integrable (G ∘ fun q => cyl q.1 q.2) (μa.prod ν2)
  refine (angular F he (x:=fun φ => av e fun p => f (cyl φ p)) (d:=fun φ => av e fun p => p.1*(cos φ*Dv (ev 1) f (cyl φ p)-sin φ*Dv (ev 0) f (cyl φ p))) (fun i j φ => ?_) (fun i j => by unfold av cyl; fun_prop) (by simp [cyl])).trans (add_le_add ?_ (le_of_eq ?_))
  --> i j : ℕ;  φ : ℝ
  --> ⊢ HasDerivAt (fun x => av e (fun p => f (cyl x p)) i j) (av e (fun p => p.1 * (cos φ * Dv (ev 1) f (cyl φ p) - sin φ * Dv (ev 0) f (cyl φ p))) i j) φ
  · exact (dpar (f:=fun φ p => f (cyl φ p)) (g:=fun φ p => p.1*(cos φ*Dv (ev 1) f (cyl φ p)-sin φ*Dv (ev 0) f (cyl φ p))) (by fun_prop) (by fun_prop) (fun φ p => (D ((hasDerivAt_cos φ).const_mul p.1) ((hasDerivAt_sin φ).const_mul p.1) (hasDerivAt_const φ p.2)).congr_deriv (by unfold cyl; ring)) φ).div_const _
  --> ⊢ ∫ (φ : ℝ), S2 fun i j => Qd e (av e fun p => f (cyl φ p)) i j + an e i j * av e (fun p => p.1 * (cos φ * Dv (ev 1) f (cyl φ p) - sin φ * Dv (ev 0) f (cyl φ p))) i j ^ 2 ∂μa ≤ ∫ (x : Space), G x
  · rw [cyli I]
    --> ⊢ … ≤ ∫ (φ : ℝ), ∫ (p : ℝ × ℝ), G (cyl φ p) ∂ν2 ∂μa
    refine integral_mono_ae (ci (by unfold S2 Qd av; fun_prop)) J.integral_prod_left (J.prod_right_ae.mono fun φ h => ?_)
    --> φ : ℝ;  h : Integrable (fun y => (G ∘ fun q => cyl q.1 q.2) (φ, y)) ν2
    --> ⊢ (fun φ => …) φ ≤ (fun φ => ∫ (p : ℝ × ℝ), G (cyl φ p) ∂ν2) φ
    exact plane F he h (by fun_prop) (by fun_prop) (by fun_prop) (by fun_prop) (fun x y => (D (hasDerivAt_mul_const (cos φ)) (hasDerivAt_mul_const (sin φ)) (hasDerivAt_const x y)).congr_deriv (by simp [cyl])) (fun x y => (D (hasDerivAt_const y (x*cos φ)) (hasDerivAt_const y (x*sin φ)) (hasDerivAt_id y)).congr_deriv (by simp [cyl])) (H φ)
  --> ⊢ (∑ k ∈ range nK, (S2 fun i j => bb e k i j * (mr e i * mz e j) * ∫ (φ : ℝ), av e (fun p => f (cyl φ p)) i j ∂μa) ^ 2) / (2 * π) = …
  · congr! 3 with k
    --> k : ℕ;  a✝ : k ∈ range nK  ⊢ … = ∫ (x : Space), bf e (bb e k) x * f x
    rw [(bfI e _ fc).2]; refine S2eq fun i h j l => ?_
    --> i : ℕ;  h : i < nr;  j : ℕ;  l : j < nz
    --> ⊢ … = bb e k i j * ∫ (φ : ℝ), ∫ (p : ℝ × ℝ), f (cyl φ p) ∂μc e i j ∂μa
    have m := (cR F he h).2.1; have n := (cZ F he l).2.1
    --> m : 0 < mr e i;  n : 0 < mz e j
    simp only [av,integral_div]; /-> ⊢ bb e k i j * (mr e i * mz e j) * ((∫ (a : ℝ), ∫ (p : ℝ × ℝ), f (cyl a p) ∂μc e i j ∂μa) / (mr e i * mz e j)) = bb e k i j * ∫ (a : ℝ), ∫ (p : ℝ × ℝ), f (cyl a p) ∂μc e i j ∂μa -/ field_simp
end
section
variable {E : Type} [NormedAddCommGroup E] [NormedSpace ℝ E] [FiniteDimensional ℝ E] [MeasureSpace E] [BorelSpace E] [(volume : Measure E).IsAddHaarMeasure] {f g : E → ℝ}
lemma cint (c : HasCompactSupport f) (h : Continuous g) (z : ∀ x, f x=0 → (∀ v, Dv v f x=0) → g x=0) : Integrable g :=
  h.integrable_of_hasCompactSupport (.intro c fun x k => z x (image_eq_zero_of_notMem_tsupport k) (Dz k))
lemma isq (s : Sm f) (c : HasCompactSupport f) (h : Continuous g) : Integrable fun x => g x*f x^2 := cint c (h.mul (s.d.continuous.pow 2)) (by simp +contextual)
lemma idq (s : Sm f) (c : HasCompactSupport f) (v) : Integrable fun x => Dv v f x^2 := cint c ((s.c v).pow 2) (by simp +contextual)
lemma ibp (s : Sm f) (c : HasCompactSupport f) (h : Sm g) (v) : HI (fun x => Dv v g x*f x^2+2*g x*f x*Dv v f x) 0 := by
  have k : Sm fun x => f x*f x := ContDiff.mul s s
  have a : Integrable fun x => Dv v g x*(f x*f x) := icg (isq s c (h.c v)) (by simp [sq])
  have b : Integrable fun x => g x*Dv v (fun x => f x*f x) x := cint c (h.d.continuous.mul (k.c v)) (by simp +contextual [Dm s.d s.d])
  have := integral_mul_fderiv_eq_neg_fderiv_mul_of_integrable a b (icg (isq s c h.d.continuous) (by simp [sq])) (fun x _ => h.d x) (fun x _ => k.d x)
  --> this : ∫ (x : E), g x * (fderiv ℝ (fun x => f x * f x) x) v = -∫ (x : E), (fderiv ℝ g x) v * (f x * f x)
  exact ((HI.of a).add ⟨b,this⟩).to (fun x => by rw [Dm s.d s.d]; ring) (add_neg_cancel _)
lemma hardy (s : Sm f) (c : HasCompactSupport f) (v : Fin 3 → E) (y : E → Space) (ys : ContDiff ℝ (⊤:ℕ∞) y) (yd : ∀ x k (t : ℝ), y (x+t•v k)=y x+t•ev k) : Integrable (fun x => (1/‖y x‖)^2*f x^2) ∧ ∫ x, (1/‖y x‖)^2*f x^2≤4*∫ x, ∑ k, Dv (v k) f x^2 := by
  have yc := ys.continuous; have fc := s.d.continuous
  --> yc : Continuous[PseudoMetricSpace.toUniformSpace.toTopologicalSpace, _] y
  --> fc : Continuous[PseudoMetricSpace.toUniformSpace.toTopologicalSpace, _] f
  have T := HI.of (integrable_finsetSum .univ fun k _ => idq s c (v k))
  --> T : HI (fun a => ∑ i, Dv (v i) f a ^ 2) (∫ (x : E), ∑ i, Dv (v i) f x ^ 2)
  let G (d : ℝ) x := (3*d+‖y x‖^2)/(‖y x‖^2+d)^2
  let K (d : ℝ) x := (‖y x‖/(‖y x‖^2+d))^2*f x^2
  have H d (p : 0< d) : Integrable (K d) ∧ ∫ x, K d x≤4*∫ x, ∑ k, Dv (v k) f x^2 := by
    have n x : ‖y x‖^2+d≠0 := by positivity
    have I : Integrable (K d) := isq s c ((yc.norm.div (by fun_prop) n).pow 2)
    have S k : Sm fun x => y x k/(‖y x‖^2+d) := (contDiff_euclidean.1 ys k).div ((ys.norm_sq ℝ).add contDiff_const) n
    have D k x : Dv (v k) (fun x => y x k/(‖y x‖^2+d)) x=(‖y x‖^2+d-2*y x k^2)/(‖y x‖^2+d)^2 := by
      refine De (S k).d ?_
      --> ⊢ HasDerivAt (fun t => (y (x + t • v k)).ofLp k / (‖y (x + t • v k)‖ ^ 2 + d)) (… / (‖y x‖ ^ 2 + d) ^ 2) 0
      simp only [yd]
      --> ⊢ HasDerivAt (fun t => (y x + t • ev k).ofLp k / (‖y x + t • ev k‖ ^ 2 + d)) … 0
      refine ((((hasDerivAt_id (0:ℝ)).mul_const (ev k k)).const_add (y x k)).div ((((hasDerivAt_id (0:ℝ)).smul_const (ev k)).const_add (y x)).norm_sq.add_const d) (by simpa using n x)).congr_deriv ?_
      --> ⊢ (1 * (ev k).ofLp k * (‖y x + id 0 • ev k‖ ^ 2 + d) - ((y x).ofLp k + id 0 * (ev k).ofLp k) * (2 * inner ℝ (y x + id 0 • ev k) (1 • ev k))) / (‖y x + id 0 • ev k‖ ^ 2 + d) ^ 2 = … / (‖y x‖ ^ 2 + d) ^ 2
      simp [ev,EuclideanSpace.inner_single_right]; /-> ⊢ (‖y x‖ ^ 2 + d - (y x).ofLp k * (2 * (y x).ofLp k)) / (‖y x‖ ^ 2 + d) ^ 2 = … -/ ring
    refine ⟨I,((HI.of I).le ((T.mul 4).add ((HI.sum (s:=.univ) fun k _ => ibp s c (S k) (v k)).mul 2)) fun x => ?_).trans_eq (by simp)⟩
    --> x : E
    --> ⊢ K d x ≤ 4 * ∑ i, Dv (v i) f x ^ 2 + 2 * ∑ i, (Dv (v i) (fun x => (y x).ofLp i / (‖y x‖ ^ 2 + d)) x * f x ^ 2 + 2 * ((y x).ofLp i / (‖y x‖ ^ 2 + d)) * f x * Dv (v i) f x)
    rw [← sub_nonneg]
    --> ⊢ 0 ≤ … - K d x
    refine le_of_le_of_eq (b:=∑ k, (2*Dv (v k) f x+y x k/(‖y x‖^2+d)*f x)^2+6*d*(f x/(‖y x‖^2+d))^2) (by positivity) ?_
    --> ⊢ ∑ k, (2 * Dv (v k) f x + (y x).ofLp k / (‖y x‖ ^ 2 + d) * f x) ^ 2 + 6 * d * (f x / (‖y x‖ ^ 2 + d)) ^ 2 = …
    have := n x
    --> this : ‖y x‖ ^ 2 + d ≠ 0
    simp only [K,D,Fin.sum_univ_three]; field_simp; rw [ns3]; ring
  have L x : Tendsto (fun n : ℕ => K (1/(n+1)) x) atTop (𝓝 ((1/‖y x‖)^2*f x^2)) := by
    by_cases h : ‖y x‖=0; /-> h : ‖y x‖ = 0 -/ simp [K,h]
    --> h : ¬‖y x‖ = 0
    rw [show 1/‖y x‖=‖y x‖/(‖y x‖^2+0) by simp [sq]]
    --> ⊢ Tendsto (fun n => K (1 / (↑n + 1)) x) atTop (𝓝 ((‖y x‖ / (‖y x‖ ^ 2 + 0)) ^ 2 * f x ^ 2))
    exact ((tendsto_const_nhds.div (tendsto_one_div_add_atTop_nhds_zero_nat.const_add _) (by simpa using h)).pow 2).mul_const _
  have Q : ∫⁻ x, .ofReal ((1/‖y x‖)^2*f x^2)≤ ENNReal.ofReal (4*∫ x, ∑ k, Dv (v k) f x^2) := by
    simp only [← (ENNReal.tendsto_ofReal (L _)).liminf_eq]
    --> ⊢ ∫⁻ (x : E), liminf (fun a => ENNReal.ofReal (K (1 / (↑a + 1)) x)) atTop ≤ …
    refine (lintegral_liminf_le fun n => by fun_prop).trans (liminf_le_of_frequently_le' (.of_forall fun n => ?_))
    --> n : ℕ
    --> ⊢ ∫⁻ (a : E), ENNReal.ofReal (K (1 / (↑n + 1)) a) ≤ ENNReal.ofReal (4 * ∫ (x : E), ∑ k, Dv (v k) f x ^ 2)
    have := H (1/(n+1)) (by positivity)
    --> this : Integrable (K (1 / (↑n + 1))) volume ∧ ∫ (x : E), K (1 / (↑n + 1)) x ≤ 4 * ∫ (x : E), ∑ k, Dv (v k) f x ^ 2
    rw [← ofReal_integral_eq_lintegral_ofReal this.1 (.of_forall fun x => by positivity)]; /-> ⊢ ENNReal.ofReal (∫ (x : E), K (1 / (↑n + 1)) x) ≤ ENNReal.ofReal (4 * ∫ (x : E), ∑ k, Dv (v k) f x ^ 2) -/ exact ENNReal.ofReal_le_ofReal this.2
  have N : 0≤ᵐ[volume] fun x => (1/‖y x‖)^2*f x^2 := .of_forall fun x => by positivity
  have I : Integrable (fun x => (1/‖y x‖)^2*f x^2) := ⟨Measurable.aestronglyMeasurable (by fun_prop),(hasFiniteIntegral_iff_ofReal N).2 (Q.trans_lt ENNReal.ofReal_lt_top)⟩
  rw [← ofReal_integral_eq_lintegral_ofReal I N,ENNReal.ofReal_le_ofReal_iff (by positivity)] at Q
  --> Q : ∫ (x : E), (1 / ‖y x‖) ^ 2 * f x ^ 2 ≤ 4 * ∫ (x : E), ∑ k, Dv (v k) f x ^ 2
  exact ⟨I,Q⟩
end
def Tq (ψ : X9 → ℝ) := ∫ x, Tk ψ x
lemma Tk0 (ψ x) : 0≤ Tk ψ x := by unfold Tk; /-> ⊢ 0 ≤ ∑ i, ∑ k, Dv (eV i k) ψ x ^ 2 -/ positivity
lemma St.n {ψ} (h : St ψ) : HI (fun x => ψ x^2) 1 := .ne h.2.2.2 one_ne_zero
lemma St.t {ψ} (h : St ψ) : HI (Tk ψ) (Tq ψ) := .of (integrable_finsetSum _ fun i _ => integrable_finsetSum _ fun k _ => idq h.1 h.2.1 _)
lemma St.s {ψ} (h : St ψ) : Sm ψ := h.1
lemma Tki (ψ x i) : ∑ k, Dv (eV i k) ψ x^2≤ Tk ψ x := Finset.single_le_sum (f:=fun i => ∑ k, Dv (eV i k) ψ x^2) (fun _ _ => by positivity) (Finset.mem_univ i)
def FB (w : X9 → ℝ) := Measurable w ∧ ∀ ε>0, ∃ C, ∀ ψ, St ψ → ∃ a, HI (fun x => w x*ψ x^2) a ∧ |a|≤ε*Tq ψ+C
lemma FB.c (c : ℝ) : FB fun _ => c := ⟨by fun_prop,fun ε p => ⟨|c|,fun ψ h => ⟨_,h.n.mul c,by simp; /-> ⊢ 0 ≤ ε * Tq ψ -/ positivity [h.t.nn (Tk0 _)]⟩⟩⟩
lemma FB.add {u v} (h : FB u) (k : FB v) : FB fun x => u x+v x := by
  refine ⟨h.1.add k.1,fun ε p => ?_⟩
  --> ε : ℝ;  p : ε > 0
  --> ⊢ ∃ C, ∀ (ψ : X9 → ℝ), St ψ → ∃ a, HI (fun x => (fun x => u x + v x) x * ψ x ^ 2) a ∧ |a| ≤ ε * Tq ψ + C
  obtain ⟨C,h⟩ := h.2 _ (half_pos p); obtain ⟨D,k⟩ := k.2 _ (half_pos p)
  --> C : ℝ;  h : ∀ (ψ : X9 → ℝ), St ψ → ∃ a, HI (fun x => u x * ψ x ^ 2) a ∧ |a| ≤ ε / 2 * Tq ψ + C;  D : ℝ
  --> k : ∀ (ψ : X9 → ℝ), St ψ → ∃ a, HI (fun x => v x * ψ x ^ 2) a ∧ |a| ≤ ε / 2 * Tq ψ + D
  refine ⟨C+D,fun ψ s => ?_⟩
  --> ψ : X9 → ℝ;  s : St ψ
  --> ⊢ ∃ a, HI (fun x => (fun x => u x + v x) x * ψ x ^ 2) a ∧ |a| ≤ ε * Tq ψ + (C + D)
  obtain ⟨a,h,l⟩ := h ψ s; obtain ⟨b,k,m⟩ := k ψ s
  --> a : ℝ;  h : HI (fun x => u x * ψ x ^ 2) a;  l : |a| ≤ ε / 2 * Tq ψ + C;  b : ℝ
  --> k : HI (fun x => v x * ψ x ^ 2) b;  m : |b| ≤ ε / 2 * Tq ψ + D
  exact ⟨_,(h.add k).to (fun x => by ring) rfl,by linarith [abs_add_le a b]⟩
lemma HI.dom {α : Type} [MeasureSpace α] {f g : α → ℝ} {b} (h : HI g b) (m : Measurable f) (e : ∀ x, |f x|≤ g x) : ∃ a, HI f a ∧ |a|≤ b :=
  ⟨_,.of (h.1.mono' m.aestronglyMeasurable (.of_forall e)),h.2 ▸ norm_integral_le_of_norm_le (f:=f) h.1 (.of_forall e)⟩
lemma FB.dom {u v : X9 → ℝ} (h : FB u) (m : Measurable v) {c} (p : 0< c) (e : ∀ x, |v x|≤ c*u x) : FB v := by
  refine ⟨m,fun ε q => ?_⟩
  --> ε : ℝ;  q : ε > 0
  --> ⊢ ∃ C, ∀ (ψ : X9 → ℝ), St ψ → ∃ a, HI (fun x => v x * ψ x ^ 2) a ∧ |a| ≤ ε * Tq ψ + C
  obtain ⟨C,h⟩ := h.2 _ (div_pos q p)
  --> C : ℝ;  h : ∀ (ψ : X9 → ℝ), St ψ → ∃ a, HI (fun x => u x * ψ x ^ 2) a ∧ |a| ≤ ε / c * Tq ψ + C
  refine ⟨c*C,fun ψ s => ?_⟩
  --> ψ : X9 → ℝ;  s : St ψ  ⊢ ∃ a, HI (fun x => v x * ψ x ^ 2) a ∧ |a| ≤ ε * Tq ψ + c * C
  obtain ⟨a,h,l⟩ := h ψ s
  --> a : ℝ;  h : HI (fun x => u x * ψ x ^ 2) a;  l : |a| ≤ ε / c * Tq ψ + C
  have := s.s.d.continuous
  --> this : Continuous ψ
  obtain ⟨b,k,n⟩ := (h.mul c).dom (f:=fun x => v x*ψ x^2) (by fun_prop) fun x => by rw [abs_mul,abs_sq,← mul_assoc]; gcongr; /-> x : X9  ⊢ |v x| ≤ c * u x -/ exact e x
  --> b : ℝ;  k : HI (fun x => v x * ψ x ^ 2) b;  n : |b| ≤ c * a
  exact ⟨b,k,by grw [n,le_abs_self a,l]; field_simp; /-> ⊢ ε * Tq ψ + c * C ≤ ε * Tq ψ + c * C -/ rfl⟩
lemma FB.y (i) (y : X9 → Space) (ys : ContDiff ℝ (⊤:ℕ∞) y) (yd : ∀ x k (t : ℝ), y (x+t•eV i k)=y x+t•ev k) : FB fun x => 1/‖y x‖ := by
  have := ys.continuous
  --> this : Continuous y
  refine ⟨by fun_prop,fun ε p => ⟨1/ε,fun ψ s => ?_⟩⟩
  --> ε : ℝ;  p : ε > 0;  ψ : X9 → ℝ;  s : St ψ
  --> ⊢ ∃ a, HI (fun x => (fun x => 1 / ‖y x‖) x * ψ x ^ 2) a ∧ |a| ≤ ε * Tq ψ + 1 / ε
  obtain ⟨I,h⟩ := hardy s.1 s.2.1 (eV i) y ys yd
  --> I : Integrable (fun x => (1 / ‖y x‖) ^ 2 * ψ x ^ 2) volume
  --> h : ∫ (x : X9), (1 / ‖y x‖) ^ 2 * ψ x ^ 2 ≤ 4 * ∫ (x : X9), ∑ k, Dv (eV i k) ψ x ^ 2
  have k := (HI.of (integrable_finsetSum .univ fun k _ => idq s.1 s.2.1 (eV i k))).le s.t (Tki ψ · i)
  --> k : ∫ (x : X9), ∑ i_1, Dv (eV i i_1) ψ x ^ 2 ≤ Tq ψ
  have := s.s.d.continuous
  --> this : Continuous ψ
  obtain ⟨b,l,n⟩ := (((HI.of I).mul (ε/4)).add (s.n.mul (1/ε))).dom (f:=fun x => 1/‖y x‖*ψ x^2) (by fun_prop) fun x => by
    --> x : X9  ⊢ |1 / ‖y x‖ * ψ x ^ 2| ≤ ε / 4 * ((1 / ‖y x‖) ^ 2 * ψ x ^ 2) + 1 / ε * ψ x ^ 2
    rw [abs_of_nonneg (by positivity)]; generalize 1/‖y x‖=r; field_simp; /-> r : ℝ  ⊢ r * ψ x ^ 2 * ε * 4 ≤ ψ x ^ 2 * (r ^ 2 * ε ^ 2 + 4) -/ nlinarith [sq_nonneg ((ε*r-2)*ψ x)]
  --> b : ℝ;  l : HI (fun x => 1 / ‖y x‖ * ψ x ^ 2) b
  --> n : |b| ≤ (ε / 4 * ∫ (x : X9), (1 / ‖y x‖) ^ 2 * ψ x ^ 2) + 1 / ε * 1
  exact ⟨b,l,by linear_combination n+ε/4*h+ε*k⟩
lemma FB.n (i a) : FB fun x => 1/‖x i-a‖ := FB.y i _ (by fun_prop) fun x k t => by simp [eV]; /-> ⊢ x i + t • ev k - a = x i - a + t • ev k -/ abel
lemma FB.e {i j} (h : j≠i) : FB fun x => 1/‖x i-x j‖ := FB.y i _ (by fun_prop) fun x k t => by simp [eV,h]; /-> ⊢ x i + t • ev k - x j = x i - x j + t • ev k -/ abel
lemma FB.sum {ι} {s : Finset ι} {u : ι → X9 → ℝ} (h : ∀ i ∈ s, FB (u i)) : FB fun x => ∑ i ∈ s, u i x := by
  rw [← Finset.sum_fn]; /-> ⊢ FB (∑ c ∈ s, u c) -/ exact Finset.sum_induction _ FB (fun _ _ => FB.add) (.c 0) h
lemma FB.i {u ψ} (h : FB u) (s : St ψ) : Integrable fun x => u x*ψ x^2 := ((h.2 1 one_pos).choose_spec ψ s).choose_spec.1.1
def Vs (k : Space → Space → ℝ) (c t : ℝ) (x : X9) := ∑ i, (∑ j ∈ Finset.Iio i, k (x i) (x j)+c*(7*k (x i) (zp 0)+3*k (x i) (zp t)))+21*k (zp 0) (zp t)
def k0 (a b : Space) := 1/‖a-b‖
lemma k00 (a b) : 0≤ k0 a b := by unfold k0; positivity
lemma Vpe {t} (h : 0< t) : Vp t=Vs k0 (-1) t := by funext x; /-> x : X9  ⊢ Vp t x = Vs k0 (-1) t x -/ simp only [Vp,Vs,k0,zpn,abs_of_pos h,neg_one_mul,← sub_eq_add_neg,mul_one_div]
lemma FB.v (t) : FB (Vs k0 1 t) := by
  have n i a {c : ℝ} (p : 0< c) : FB fun x => c*k0 (x i) a := (FB.n i a).dom (by unfold k0; fun_prop) p fun x => (abs_of_nonneg (mul_nonneg p.le (k00 _ _))).le
  unfold Vs; simp only [one_mul]
  --> ⊢ FB fun x => ∑ x_1, (∑ j < x_1, k0 (x x_1) (x j) + (7 * k0 (x x_1) (zp 0) + 3 * k0 (x x_1) (zp t))) + 21 * k0 (zp 0) (zp t)
  exact .add (.sum fun i _ => .add (.sum fun j h => .e (Finset.mem_Iio.1 h).ne) (.add (n _ _ (by simp)) (n _ _ (by simp)))) (.c _)
lemma Vb {k : Space → Space → ℝ} {c} (h : ∀ a b, |k a b|≤ c*k0 a b) (t x) : |Vs k (-1) t x|≤ c*Vs k0 1 t x := by
  unfold Vs
  --> ⊢ |∑ i, (∑ j < i, k (x i) (x j) + -1 * (7 * k (x i) (zp 0) + 3 * k (x i) (zp t))) + 21 * k (zp 0) (zp t)| ≤ c * (∑ i, (∑ j < i, k0 (x i) (x j) + 1 * (7 * k0 (x i) (zp 0) + 3 * k0 (x i) (zp t))) + 21 * k0 (zp 0) (zp t))
  grw [abs_add_le,Finset.abs_sum_le_sum_abs,mul_add c,Finset.mul_sum]
  --> ⊢ ∑ i, |∑ j < i, k (x i) (x j) + …| + |21 * k (zp 0) (zp t)| ≤ ∑ i, c * … + c * (21 * k0 (zp 0) (zp t))
  refine add_le_add (Finset.sum_le_sum fun i _ => ?_) (by grw [abs_mul,h]; norm_num; /-> ⊢ 21 * (c * k0 (zp 0) (zp t)) ≤ c * (21 * k0 (zp 0) (zp t)) -/ linarith)
  --> i : Fin 9;  x✝ : i ∈ Finset.univ
  --> ⊢ |∑ j < i, k (x i) (x j) + -1 * (7 * k (x i) (zp 0) + 3 * k (x i) (zp t))| ≤ c * (∑ j < i, k0 (x i) (x j) + 1 * (7 * k0 (x i) (zp 0) + 3 * k0 (x i) (zp t)))
  grw [abs_add_le,Finset.abs_sum_le_sum_abs,mul_add c,Finset.mul_sum]
  --> ⊢ ∑ i_1 < i, |k (x i) (x i_1)| + |…| ≤ ∑ i_1 < i, c * k0 (x i) (x i_1) + c * (1 * …)
  refine add_le_add (Finset.sum_le_sum fun i _ => h _ _) ?_
  --> ⊢ |-1 * (7 * k (x i) (zp 0) + 3 * k (x i) (zp t))| ≤ c * (1 * (7 * k0 (x i) (zp 0) + 3 * k0 (x i) (zp t)))
  grw [neg_one_mul,abs_neg,abs_add_le,abs_mul,abs_mul,h,h]; norm_num; /-> ⊢ 7 * (c * k0 (x i) (zp 0)) + 3 * (c * k0 (x i) (zp t)) ≤ c * (7 * k0 (x i) (zp 0) + 3 * k0 (x i) (zp t)) -/ linarith
lemma FB.k {k : Space → Space → ℝ} {c} (m : Measurable fun p : Space×Space => k p.1 p.2) (p : 0< c) (h : ∀ a b, |k a b|≤ c*k0 a b) (t) : FB (Vs k (-1) t) := (FB.v t).dom (by unfold Vs; fun_prop) p (Vb h t)
lemma FB.p {t} (h : 0< t) : FB (Vp t) := Vpe h ▸ FB.k (by unfold k0; fun_prop) one_pos (by simp [abs_of_nonneg (k00 _ _)]) t
lemma St.e {ψ t} (s : St ψ) (h : 0< t) : HI (fun x => Tk ψ x/2+Vp t x*ψ x^2) (En t ψ) := .of ((s.t.1.div_const 2).add ((FB.p h).i s))
lemma coer {t} (h : 0< t) : ∃ C, ∀ ψ, St ψ → Tq ψ≤4*En t ψ+C := by
  obtain ⟨C,H⟩ := (FB.p h).2 (1/4) (by simp)
  --> C : ℝ;  H : ∀ (ψ : X9 → ℝ), St ψ → ∃ a, HI (fun x => Vp t x * ψ x ^ 2) a ∧ |a| ≤ 1 / 4 * Tq ψ + C
  refine ⟨4*C,fun ψ s => ?_⟩
  --> ψ : X9 → ℝ;  s : St ψ  ⊢ Tq ψ ≤ 4 * En t ψ + 4 * C
  obtain ⟨a,k,l⟩ := H ψ s
  --> a : ℝ;  k : HI (fun x => Vp t x * ψ x ^ 2) a;  l : |a| ≤ 1 / 4 * Tq ψ + C
  linarith [((s.t.mul (1/2)).add k).le (s.e h) fun x => by linarith,neg_abs_le a]
lemma aene : ∀ᵐ x : X9, ∀ i j, j≠i → x i≠x j := by
  simp only [ae_all_iff]; intro i j h
  --> i j : Fin 9;  h : j ≠ i  ⊢ ∀ᵐ (a : X9), a i ≠ a j
  have := Measure.addHaar_submodule (volume : Measure X9) (LinearMap.ker (LinearMap.proj (R:=ℝ) (φ:=fun _ : Fin 9 => Space) i-LinearMap.proj j)) fun e => by
    --> e : (LinearMap.proj i - LinearMap.proj j).ker = ⊤  ⊢ False
    have := Submodule.eq_top_iff'.1 e (eV i 0); /-> this : eV i 0 ∈ (LinearMap.proj i - LinearMap.proj j).ker -/ simp [eV,h,ev] at this
  --> this : volume ↑(LinearMap.proj i - LinearMap.proj j).ker = 0
  exact (measure_eq_zero_iff_ae_notMem.1 this).mono fun x => by simp [sub_eq_zero]
abbrev X8 := Fin 8 → Space
lemma spu (i a b z) : update (spl i (a,z)) i b=spl i (b,z) := by simp [spla]
lemma sps (i a z) : spl i (a,z) i=a := by simp [spla]
@[fun_prop] lemma splc (i) : Continuous (spl i) := by change Continuous fun p => spl i p; simp only [spla]; /-> ⊢ Continuous fun p => i.insertNth p.1 p.2 -/ fun_prop
lemma slice {f : X9 → ℝ} (h : Integrable f) (i) : HI (fun z : X8 => ∫ y, f (spl i (y,z))) (∫ x, f x) := by
  have k := (HI.mp _ (splm i)).2 (.of h)
  --> k : HI (fun x => f ((spl i) x)) (∫ (x : X9), f x)
  exact ⟨k.1.integral_prod_right,(integral_prod_symm _ k.1).symm.trans k.2⟩
lemma St.cs {ψ} (s : St ψ) (i z) : HasCompactSupport fun y => ψ (spl i (y,z)) :=
  .intro (s.2.1.image (continuous_apply i)) fun y h => image_eq_zero_of_notMem_tsupport fun k => h ⟨_,k,sps _ _ _⟩
lemma St.ss {ψ} (s : St ψ) (i z) : Sm fun y => ψ (spl i (y,z)) := by
  have := s.1.comp (contDiff_update (𝕜:=ℝ) _ (spl i (0,z)) i)
  --> this : ContDiff ℝ (↑⊤) (ψ ∘ update ((spl i) (0, z)) i)
  simpa only [comp_def,spu] using this
lemma St.sd {ψ} (s : St ψ) (i z k y) : Dv (ev k) (fun y => ψ (spl i (y,z))) y=Dv (eV i k) ψ (spl i (y,z)) :=
  De (s.ss i z).d (by simpa only [eVa,spu,sps] using Dl s.s.d (eV i k) (spl i (y,z)))
lemma fermi {ψ} (s : St ψ) {b : Space → ℝ} {N} (m : Measurable b) (I : Integrable b) (B : HI (fun x => b x^2) N) : ∃ a : Fin 9 → ℝ, (∀ i, HI (fun z : X8 => (∫ y, b y*ψ (spl i (y,z)))^2) (a i)) ∧ ∑ i, a i≤2*N := by
  have pc := s.s.d.continuous
  --> pc : Continuous ψ
  obtain ⟨M,hM⟩ := pc.bounded_above_of_compact_support s.2.1
  --> M : ℝ;  hM : ∀ (x : X9), ‖ψ x‖ ≤ M
  let c i (z : X8) := ∫ y, b y*ψ (spl i (y,z))
  let d i (x : X9) := ∫ y, b y*ψ (update x i y)
  have dc i : Continuous (d i) := continuous_of_dominated (fun x => Measurable.aestronglyMeasurable (by fun_prop)) (fun t => .of_forall fun x => by rw [norm_mul]; gcongr; exact hM _) (I.norm.mul_const M) (.of_forall fun x => by fun_prop)
  have de i y z : d i (spl i (y,z))=c i z := by simp only [d,c,spu]
  let a i := ∫ z, c i z^2
  have A i : HI (fun z => c i z^2) (a i) := by
    refine .of (Continuous.integrable_of_hasCompactSupport (by simp only [← de i 0]; fun_prop) (.intro (s.2.1.image (f:=fun x j => x (i.succAbove j)) (by fun_prop)) fun z h => ?_))
    --> z : X8;  h : z ∉ (fun x j => x (i.succAbove j)) '' tsupport ψ  ⊢ c i z ^ 2 = 0
    have Z y : ψ (spl i (y,z))=0 := image_eq_zero_of_notMem_tsupport fun k => h ⟨_,k,by simp [spla]⟩
    simp [c,Z]
  let g i (x : X9) := b (x i)*d i x
  have G i : HI (fun x => g i x^2) (N*a i) := (HI.mp _ (splm i)).1 (HI.to ⟨B.1.mul_prod (A i).1,integral_prod_mul (b ·^2) (c i ·^2)⟩ (fun ⟨y,z⟩ => by simp only [g,de,sps,mul_pow]) (by rw [B.2]))
  have L i : MemLp (g i) 2 := (memLp_two_iff_integrable_sq ((m.comp (measurable_pi_apply i)).mul (dc i).measurable).aestronglyMeasurable).2 (G i).1
  have T i {f} (h : MemLp f 2) : HI (fun x => g i x*f x) (∫ z, c i z*∫ y, b y*f (spl i (y,z))) := by
    have J := (L i).integrable_mul h
    --> J : Integrable (g i * f) volume
    refine ⟨J,(slice J i).2.symm.trans ?_⟩
    --> ⊢ ∫ (x : X8), (fun z => ∫ (y : Space), (g i * f) ((spl i) (y, z))) x = ∫ (z : X8), …
    simp only [Pi.mul_apply,g,de,sps,mul_comm (b _) (c _ _),mul_assoc,integral_const_mul]
  have P i : HI (fun x => g i x*ψ x) (a i) := (T i (pc.memLp_of_hasCompactSupport s.2.1)).to (fun _ => rfl) (by simp only [a,sq,c])
  have O (i j : Fin 9) (h : i.1<5 ↔ j.1<5) : HI (fun x => g i x*g j x) (if i=j then N*a i else 0) := by
    split_ifs with e
    --> e : i = j  ⊢ HI (fun x => g i x * g j x) (N * a i)
    · simpa only [e,sq] using G j
    --> e : ¬i = j  ⊢ HI (fun x => g i x * g j x) 0
    have Z x : ∫ y, b y*d j (update x i y)=0 := by
      have w := integral_integral_swap (f:=fun y u => b y*b u*ψ (update (update x i y) j u)) ((I.mul_prod I).mul_bdd (Continuous.aestronglyMeasurable (by fun_prop)) (.of_forall fun _ => hM _))
      --> w : ∫ (x_1 : Space), ∫ (y : Space), b x_1 * b y * ψ (update (update x i x_1) j y) ∂volume ∂volume = ∫ (y : Space), ∫ (x_1 : Space), b x_1 * b y * ψ (update (update x i x_1) j y) ∂volume ∂volume
      have q y u : b y*b u*ψ (update (update x i y) j u)= -(b u*b y*ψ (update (update x i u) j y)) := by
        rw [← mul_neg,← s.2.2.1 i j e h,mul_comm (b y)]; congr 2; funext l; simp only [comp,update_apply,Equiv.swap_apply_def]; /-> l : Fin 9  ⊢ (if l = j then u else if l = i then y else x l) = if (if l = i then j else if l = j then i else l) = j then y else if (if l = i then j else if l = j then i else l) = i then u else x (if l = i then j else if l = j then i else l) -/ grind
      conv_rhs at w => enter [2,u,2,y]; rw [q]
      --> w : … = ∫ (u : Space), ∫ (y : Space), -(b u * b y * ψ (update (update x i u) j y)) ∂volume ∂volume
      simp only [integral_neg,mul_assoc,integral_const_mul] at w
      --> w : ∫ (x_1 : Space), b x_1 * ∫ (a : Space), b a * ψ (update (update x i x_1) j a) ∂volume ∂volume = -∫ (x_1 : Space), b x_1 * ∫ (a : Space), b a * ψ (update (update x i x_1) j a) ∂volume ∂volume
      exact CharZero.eq_neg_self_iff.1 w
    refine (T i (L j)).to (fun _ => rfl) ?_
    --> ⊢ ∫ (z : X8), c i z * ∫ (y : Space), b y * g j ((spl i) (y, z)) = 0
    have Y x : ∫ y, b y*g j (update x i y)=0 := by simp only [g,update_of_ne (Ne.symm e),mul_left_comm _ (b (x j)),integral_const_mul,Z,mul_zero]
    have Y z := Y (spl i (0,z)); simp only [spu] at Y; /-> Y : ∀ (z : Fin 8 → Space), ∫ (y : Space), b y * g j ((spl i) (y, z)) = 0 -/ simp [Y]
  have H (S : Finset (Fin 9)) (h : ∀ i ∈ S, ∀ j ∈ S, i.1<5 ↔ j.1<5) : ∑ i ∈ S, a i≤ N := by
    have := ((HI.sum (s:=S) fun i _ => P i).mul (2*∑ i ∈ S, a i)).le ((HI.sum fun i k => HI.sum fun j l => O i j (h i k j l)).add (s.n.mul ((∑ i ∈ S, a i)^2))) fun x => by
      --> x : X9
      --> ⊢ (2 * ∑ i ∈ S, a i) * ∑ i ∈ S, g i x * ψ x ≤ ∑ i ∈ S, ∑ i_1 ∈ S, g i x * g i_1 x + (∑ i ∈ S, a i) ^ 2 * ψ x ^ 2
      simp only [← Finset.mul_sum,← Finset.sum_mul]; /-> ⊢ (2 * ∑ i ∈ S, a i) * ((∑ i ∈ S, g i x) * ψ x) ≤ (∑ i ∈ S, g i x) * ∑ i ∈ S, g i x + (∑ i ∈ S, a i) ^ 2 * ψ x ^ 2 -/ linear_combination sq_nonneg (∑ i ∈ S, g i x-(∑ i ∈ S, a i)*ψ x)
    --> this : (2 * ∑ i ∈ S, a i) * ∑ i ∈ S, a i ≤ (∑ i ∈ S, ∑ i_1 ∈ S, if i = i_1 then N * a i else 0) + (∑ i ∈ S, a i) ^ 2 * 1
    simp [← Finset.mul_sum] at this
    --> this : (2 * ∑ i ∈ S, a i) * ∑ i ∈ S, a i ≤ N * ∑ i ∈ S, a i + (∑ i ∈ S, a i) ^ 2
    nlinarith [B.nn fun _ => sq_nonneg _]
  refine ⟨a,A,?_⟩
  --> ⊢ ∑ i, a i ≤ 2 * N
  rw [← Finset.sum_filter_add_sum_filter_not _ fun i : Fin 9 => i.1<5,two_mul]
  --> ⊢ ∑ x with ↑x < 5, a x + ∑ x with ¬↑x < 5, a x ≤ N + N
  exact add_le_add (H _ (by decide)) (H _ (by decide))
def k1 (v : ℝ → ℝ) (a b : Space) := -((v (a 2)-v (b 2))*(a 2-b 2))/‖a-b‖^3
structure Wp (v : ℕ → ℝ → ℝ) : Prop where
  s : ∀ n, Sm (v n)
  d : ∀ n<3, ∀ z, HasDerivAt (v n) (v (n+1) z) z
  b : ∀ z, |v 1 z|≤5
  c : ∃ C, ∀ z, |v 2 z|≤ C
lemma Wp.l {v} (W : Wp v) (a b) : |v 0 a-v 0 b|≤5*|a-b| :=
  convex_univ.norm_image_sub_le_of_norm_hasDerivWithin_le (fun z _ => (W.d 0 (by simp) z).hasDerivWithinAt) (fun z _ => W.b z) trivial trivial
lemma Wp.q {v} (W : Wp v) (a b : Space) : |(v 0 (a 2)-v 0 (b 2))*(a 2-b 2)|≤5*‖a-b‖^2 := by
  grw [abs_mul,W.l,mul_assoc,← sq,show |a 2-b 2|≤‖a-b‖ from PiLp.norm_apply_le (a-b) 2]
lemma Wp.k {v} (W : Wp v) (a b) : |k1 (v 0) a b|≤5*k0 a b := by
  grw [k1,abs_div,abs_neg,W.q,k0,abs_pow,abs_norm]; by_cases h : ‖a-b‖=0; simp [h]; field_simp; /-> h : ¬‖a - b‖ = 0  ⊢ 1 ≤ 1 -/ rfl
def Ak (v : ℕ → ℝ → ℝ) (ψ : X9 → ℝ) (x : X9) := Vs (k1 (v 0)) (-1) 2.9 x*ψ x^2-∑ i, (v 1 (x i 2)*Dv (eV i 2) ψ x^2+v 2 (x i 2)/2*ψ x*Dv (eV i 2) ψ x)
def Aq (v ψ) := ∫ x, Ak v ψ x
lemma Wp.a {v ψ} (W : Wp v) (s : St ψ) : HI (Ak v ψ) (Aq v ψ) := by
  have c n := (W.s n).d.continuous; have := s.s.d.continuous; have := s.s.c
  --> c : ∀ (n : ℕ), Continuous (v n);  this✝ : Continuous ψ;  this : ∀ (v : X9), Continuous (Dv v ψ)
  exact .of (((FB.k (by unfold k1; fun_prop) (by simp) W.k _).i s).sub (cint s.2.1 (by fun_prop) (by simp +contextual)))
def Ph (φ : ℝ → ℝ) (x : Space) : Space := !₂[x 0,x 1,φ (x 2)]
def PX (φ : ℝ → ℝ) (x : X9) : X9 := fun i => Ph φ (x i)
@[simp] lemma Ph2 (φ x) : Ph φ x 2=φ (x 2) := rfl
lemma Phn (φ a b) : ‖Ph φ a-Ph φ b‖^2=‖a-b‖^2-(a 2-b 2)^2+(φ (a 2)-φ (b 2))^2 := by simp [ns3,Ph]
lemma PXs {φ : ℝ → ℝ} (h : Sm φ) : ContDiff ℝ (⊤:ℕ∞) (PX φ) := contDiff_pi.2 fun i => contDiff_euclidean.2 fun k => by
  --> ⊢ ContDiff ℝ ↑⊤ fun x => (PX φ x i).ofLp k
  unfold Sm at h; /-> h : ContDiff ℝ (↑⊤) φ -/ fin_cases k <;> simp [PX,Ph] <;> fun_prop
lemma PXi {φ g : ℝ → ℝ} (h : ∀ z, g (φ z)=z) : LeftInverse (PX g) (PX φ) := fun x => by ext i k; /-> i : Fin 9;  k : Fin 3  ⊢ (PX g (PX φ x) i).ofLp k = (x i).ofLp k -/ fin_cases k <;> simp [PX,Ph,h]
structure Df (φ g m : ℝ → ℝ) : Prop where
  s : Sm φ
  t : Sm g
  ms : Sm m
  p : ∀ z, 0 < m z
  d : ∀ z, HasDerivAt φ (m z^2) z
  l : ∀ z, g (φ z)=z
  r : ∀ z, φ (g z)=z
def wt (m : ℝ → ℝ) (x : X9) := ∏ i, m (x i 2)
def pull (φ m) (f : X9 → ℝ) (x) := wt m x*f (PX φ x)
section
variable {φ g m : ℝ → ℝ} (D : Df φ g m)
include D
lemma Df.inv : Df g φ fun z => (m (g z))⁻¹ := ⟨D.t,D.s,(ContDiff.comp D.ms D.t).inv fun _ => (D.p _).ne',fun _ => inv_pos.2 (D.p _),fun z => by rw [inv_pow]; exact (D.d _).of_local_left_inverse D.t.d.continuous.continuousAt (pow_pos (D.p _) 2).ne' (.of_forall D.r),D.r,D.l⟩
lemma Df.ln (x : X9) (i k) : HasDerivAt (fun t : ℝ => PX φ (x+t•eV i k)) ((if k=2 then m (x i 2)^2 else 1)•eV i k) 0 := by
  have e (t : ℝ) : PX φ (x+t•eV i k)=PX φ x+(if k=2 then φ (x i 2+t)-φ (x i 2) else t)•eV i k := by
    ext j l; by_cases h : j=i
    --> j : Fin 9;  l : Fin 3;  h : j = i  ⊢ (PX φ (x + t • eV i k) j).ofLp l = ((PX φ x + …) j).ofLp l
    · fin_cases k <;> fin_cases l <;> simp [PX,Ph,eV,ev,h]
    --> j : Fin 9;  l : Fin 3;  h : ¬j = i  ⊢ (PX φ (x + t • eV i k) j).ofLp l = ((PX φ x + …) j).ofLp l
    · simp [PX,eV,h,-ite_smul]
  simp only [e]; refine (HasDerivAt.smul_const ?_ _).const_add _
  --> ⊢ HasDerivAt (fun t => if k = 2 then φ ((x i).ofLp 2 + t) - φ ((x i).ofLp 2) else t) … 0
  split_ifs
  --> h✝ : k = 2  ⊢ HasDerivAt (fun t => φ ((x i).ofLp 2 + t) - φ ((x i).ofLp 2)) (m ((x i).ofLp 2) ^ 2) 0
  · exact (HasDerivAt.comp_const_add _ _ (by simpa using D.d _)).sub_const _
  --> h✝ : ¬k = 2  ⊢ HasDerivAt (fun t => t) 1 0
  · exact hasDerivAt_id _
lemma Df.cv {f a} (h : HI f a) : HI (fun x => wt m x^2*f (PX φ x)) a := by
  have d x := ((PXs D.s).differentiable (by simp) x).hasFDerivAt
  --> d : ∀ (x : X9), HasFDerivAt (PX φ) (fderiv ℝ (PX φ) x) x
  have e x : |(fderiv ℝ (PX φ) x).det|=wt m x^2 := by
    let b := Pi.basis fun _ : Fin 9 => (EuclideanSpace.basisFun (Fin 3) ℝ).toBasis
    have B p : b p=eV p.1 p.2 := by simp [b,eV,ev]
    clear_value b
    have : LinearMap.toMatrix b b (fderiv ℝ (PX φ) x)=Matrix.diagonal fun p => if p.2=2 then m (x p.1 2)^2 else 1 := by
      ext p q
      --> p q : (_ : Fin 9) × Fin 3
      --> ⊢ (LinearMap.toMatrix b b) (↑(fderiv ℝ (PX φ) x)) p q = Matrix.diagonal (fun p => …) p q
      rw [LinearMap.toMatrix_apply,B,ContinuousLinearMap.coe_coe,HasDerivAt.unique ((d x).hasLineDerivAt _) (D.ln x _ _),← B,map_smul]
      --> ⊢ ((if q.snd = 2 then m ((x q.fst).ofLp 2) ^ 2 else 1) • b.repr (b q)) p = …
      by_cases h : p=q <;> simp [h,-ite_smul]
    rw [ContinuousLinearMap.det,← LinearMap.det_toMatrix b,this,Matrix.det_diagonal,Fintype.prod_sigma]
    --> ⊢ |∏ x_1, ∏ y, if ⟨x_1, y⟩.snd = 2 then m ((x ⟨x_1, y⟩.fst).ofLp 2) ^ 2 else 1| = wt m x ^ 2
    simp [wt,Finset.prod_pow]
  have A := integral_image_eq_integral_abs_det_fderiv_smul volume .univ (fun x _ => (d x).hasFDerivWithinAt) (PXi D.l).injective.injOn f
  --> A : ∫ (x : X9) in PX φ '' univ, f x = ∫ (x : X9) in univ, |(fderiv ℝ (PX φ) x).det| • f (PX φ x)
  have B := integrableOn_image_iff_integrableOn_abs_det_fderiv_smul volume .univ (fun x _ => (d x).hasFDerivWithinAt) (PXi D.l).injective.injOn f
  --> B : IntegrableOn f (PX φ '' univ) volume ↔ IntegrableOn (fun x => |(fderiv ℝ (PX φ) x).det| • f (PX φ x)) univ volume
  simp only [e,image_univ,(PXi D.r).surjective.range_eq,integrableOn_univ,Measure.restrict_univ] at A B
  --> A : ∫ (x : X9), f x = ∫ (x : X9), wt m x ^ 2 • f (PX φ x)
  --> B : Integrable f volume ↔ Integrable (fun x => wt m x ^ 2 • f (PX φ x)) volume
  exact ⟨B.1 h.1,A.symm.trans h.2⟩
lemma Df.st {f} (s : St f) : St (pull φ m f) := by
  refine ⟨(contDiff_prod fun i _ => ContDiff.comp D.ms (by fun_prop)).mul (s.1.comp (PXs D.s)),.intro (s.2.1.image (PXs D.t).continuous) fun x h => mul_eq_zero_of_right _ (image_eq_zero_of_notMem_tsupport fun k => h ⟨_,k,PXi D.l x⟩),fun i j h k x => ?_,by simpa only [pull,mul_pow] using (D.cv s.n).2⟩
  --> i j : Fin 9;  h : i ≠ j;  k : ↑i < 5 ↔ ↑j < 5;  x : Fin 9 → Space
  --> ⊢ pull φ m f (x ∘ ⇑(Equiv.swap i j)) = -pull φ m f x
  unfold pull; rw [← mul_neg,← s.2.2.1 i j h k]
  --> ⊢ wt m (x ∘ ⇑(Equiv.swap i j)) * f (PX φ (x ∘ ⇑(Equiv.swap i j))) = wt m x * f (PX φ x ∘ ⇑(Equiv.swap i j))
  exact congrArg₂ _ (Equiv.prod_comp _ fun i => m (x i 2)) rfl
lemma Df.sur {f} (s : St f) : ∃ u, St u ∧ pull φ m u=f := by
  refine ⟨_,D.inv.st s,funext fun x => ?_⟩
  --> x : X9  ⊢ pull φ m (pull g (fun z => (m (g z))⁻¹) f) x = f x
  simp only [pull,PXi D.l x]; rw [← mul_assoc,wt,wt,← Finset.prod_mul_distrib]; /-> ⊢ (∏ x_1, m ((x x_1).ofLp 2) * (m (g ((PX φ x x_1).ofLp 2)))⁻¹) * f x = f x -/ simp [PX,D.l,(D.p _).ne']
lemma Df.dv {f} (s : St f) {β : ℝ → ℝ} (b : ∀ z, HasDerivAt m (β z*m z) z) (i k x) : wt m x*Dv (eV i k) f (PX φ x)=if k=2 then (Dv (eV i k) (pull φ m f) x-β (x i 2)*pull φ m f x)/m (x i 2)^2 else Dv (eV i k) (pull φ m f) x := by
  have w : HasDerivAt (fun t : ℝ => wt m (x+t•eV i k)) (if k=2 then β (x i 2)*wt m x else 0) 0 := by
    simp only [wt,eVa,Fin.prod_univ_succAbove _ i,update_self,update_of_ne (Fin.succAbove_ne _ _)]
    --> ⊢ HasDerivAt (fun t => m ((x i + t • ev k).ofLp 2) * ∏ x_1, m ((x (i.succAbove x_1)).ofLp 2)) (if k = 2 then β ((x i).ofLp 2) * (m ((x i).ofLp 2) * ∏ x_1, m ((x (i.succAbove x_1)).ofLp 2)) else 0) 0
    split_ifs with h
    --> h : k = 2  ⊢ HasDerivAt … (β ((x i).ofLp 2) * …) 0
    · rw [← mul_assoc]; apply HasDerivAt.mul_const
      --> ⊢ HasDerivAt (fun y => m ((x i + y • ev k).ofLp 2)) (β ((x i).ofLp 2) * m ((x i).ofLp 2)) 0
      simp [h,ev]; /-> ⊢ HasDerivAt (fun y => m ((x i).ofLp 2 + y)) (β ((x i).ofLp 2) * m ((x i).ofLp 2)) 0 -/ exact HasDerivAt.comp_const_add _ _ (by simpa using b _)
    --> h : ¬k = 2
    --> ⊢ HasDerivAt (fun t => m ((x i + t • ev k).ofLp 2) * ∏ x_1, m ((x (i.succAbove x_1)).ofLp 2)) 0 0
    · simp [ev,Ne.symm h,hasDerivAt_const]
  rw [De (D.st s).s.d (w.mul ((s.s.d _).hasFDerivAt.comp_hasDerivAt 0 (D.ln x i k)))]
  have := D.p (x i 2)
  --> this : 0 < m ((x i).ofLp 2)  ⊢ (long)
  split_ifs <;> simp [Dv,pull]; field_simp; /-> h✝ : k = 2  ⊢ wt m x * (fderiv ℝ f (PX φ x)) (eV i k) * m ((x i).ofLp 2) ^ 2 = wt m x * (β ((x i).ofLp 2) * f (PX φ x) + (fderiv ℝ f (PX φ x)) (eV i k) * m ((x i).ofLp 2) ^ 2 - β ((x i).ofLp 2) * f (PX φ x)) -/ ring
end
lemma Wp.j {v} (W : Wp v) {h : ℝ} (k : |h|≤0.05) (z) : 1/2≤1+h*v 1 z := by
  have : |h*v 1 z|≤1/2 := by grw [abs_mul,k,W.b]; /-> ⊢ 5e-2 * 5 ≤ 1 / 2 -/ norm_num
  linarith [neg_abs_le (h*v 1 z)]
lemma Wp.df {v} (W : Wp v) {h : ℝ} (k : |h|≤0.05) : ∃ g, Df (fun z => z+h*(v 0 z-v 0 0)) g fun z => √(1+h*v 1 z) := by
  have p z : 0<1+h*v 1 z := by linarith [W.j k z]
  let φ z := z+h*(v 0 z-v 0 0)
  have d z : HasDerivAt φ (1+h*v 1 z) z := (hasDerivAt_id z).add (((W.d 0 (by simp) z).sub_const _).const_mul h)
  have s : Sm φ := contDiff_id.add (contDiff_const.mul (ContDiff.sub (W.s 0) contDiff_const))
  have b z : |h*(v 0 z-v 0 0)|≤|z|/4 := by grw [abs_mul,k,W.l,sub_zero]; /-> ⊢ 5e-2 * (5 * |z|) ≤ |z| / 4 -/ linarith
  have u : Surjective φ := fun y => mem_range_of_exists_le_of_exists_ge s.d.continuous ⟨-2*|y|,by have := (abs_le.1 (b (-2*|y|))).2; simp [φ] at this ⊢; linarith [neg_abs_le y,abs_nonneg y]⟩ ⟨2*|y|,by have := (abs_le.1 (b (2*|y|))).1; simp [φ] at this ⊢; /-> y : ℝ;  this : -(2 * |y| / 4) ≤ h * (v 0 (2 * |y|) - v 0 0)  ⊢ y ≤ 2 * |y| + h * (v 0 (2 * |y|) - v 0 0) -/ linarith [le_abs_self y,abs_nonneg y]⟩
  let e := ((strictMono_of_hasDerivAt_pos d p).orderIsoOfSurjective φ u).toHomeomorph
  exact ⟨e.symm,s,e.contDiff_symm_deriv (fun z => (p z).ne') d s,(contDiff_const.add (contDiff_const.mul (W.s 1))).sqrt fun z => (p z).ne',fun z => sqrt_pos.2 (p z),fun z => by rw [sq_sqrt (p z).le]; exact d z,e.symm_apply_apply,e.apply_symm_apply⟩
lemma tay {r y u w h : ℝ} (r0 : 0< r) (y0 : 0≤ y) (k : |h|≤0.05) (a : |u|≤5*r^2) (b : |w|≤5*r) (e : y^2=r^2+2*h*u+h^2*w^2) : |1/y-1/r-h*(-u/r^3)|≤400*h^2*(1/r) := by
  obtain ⟨y,rfl⟩ : ∃ t, y=t*r := ⟨y/r,by field_simp⟩
  --> ⊢ |1 / (y * r) - 1 / r - h * (-u / r ^ 3)| ≤ 400 * h ^ 2 * (1 / r)
  obtain ⟨w,rfl⟩ : ∃ t, w=t*r := ⟨w/r,by field_simp⟩
  obtain ⟨u,rfl⟩ : ∃ t, u=t*r^2 := ⟨u/r^2,by field_simp⟩
  --> ⊢ |1 / (y * r) - 1 / r - h * (-(u * r ^ 2) / r ^ 3)| ≤ 400 * h ^ 2 * (1 / r)
  simp [abs_of_pos r0,r0] at a b y0
  --> a : |u| ≤ 5;  b : |w| ≤ 5;  y0 : 0 ≤ y
  have e : y^2-1=h*(2*u+h*w^2) := by field_simp at e; /-> e : y ^ 2 = 1 + 2 * h * u + h ^ 2 * w ^ 2 -/ linarith
  have c : |2*u+h*w^2|≤12 := by grw [abs_add_le,abs_mul,abs_mul,abs_pow,a,b,k]; /-> ⊢ |2| * 5 + 5e-2 * 5 ^ 2 ≤ 12 -/ norm_num
  have d : |y^2-1|≤12*|h| := by grw [e,abs_mul,c]; /-> ⊢ |h| * 12 ≤ 12 * |h| -/ linarith
  have y1 : 1/2≤ y := by nlinarith [neg_abs_le (y^2-1)]
  have f : |y-1|≤12*|h| := by
    rw [show y^2-1=(y-1)*(y+1) by ring,abs_mul,abs_of_nonneg (a:=y+1) (by linarith)] at d; /-> d : |y - 1| * (y + 1) ≤ 12 * |h| -/ nlinarith [abs_nonneg (y-1)]
  have p : 0< y := by linarith
  have g : |(y+2)/(2*y)|≤5/2 := by rw [abs_of_pos (by positivity),div_le_iff₀ (by positivity)]; /-> ⊢ y + 2 ≤ 5 / 2 * (2 * y) -/ linarith
  rw [show 1/(y*r)-1/r-h*(-(u*r^2)/r^3)=((y-1)^2*((y+2)/(2*y))-h^2/2*w^2)*(1/r) by field_simp; linear_combination -y*e,abs_mul,abs_of_pos (one_div_pos.2 r0)]
  --> ⊢ |(y - 1) ^ 2 * ((y + 2) / (2 * y)) - h ^ 2 / 2 * w ^ 2| * (1 / r) ≤ 400 * h ^ 2 * (1 / r)
  gcongr
  --> ⊢ |(y - 1) ^ 2 * ((y + 2) / (2 * y)) - h ^ 2 / 2 * w ^ 2| ≤ 400 * h ^ 2
  grw [abs_sub,abs_mul,abs_mul,abs_pow,abs_pow,f,g,b]; simp [mul_pow,abs_div]; /-> ⊢ 12 ^ 2 * h ^ 2 * (5 / 2) + h ^ 2 / 2 * 5 ^ 2 ≤ 400 * h ^ 2 -/ nlinarith
lemma tak (C : ℝ) (C0 : 0≤ C) : ∃ K>0, ∀ h a c p f : ℝ, 1/2≤1+h*a → |a|≤5 → |c|≤ C → |((p-h*c/(2*(1+h*a))*f)/(1+h*a))^2/2-p^2/2+h*(a*p^2+c/2*f*p)|≤ K*h^2*(p^2+f^2) := by
  refine ⟨(10+2*C)^2/2+50+15*C,by positivity,fun h a c p f j A B => ?_⟩
  --> h a c p f : ℝ;  j : 1 / 2 ≤ 1 + h * a;  A : |a| ≤ 5;  B : |c| ≤ C
  --> ⊢ … ≤ ((10 + 2 * C) ^ 2 / 2 + 50 + 15 * C) * h ^ 2 * (p ^ 2 + f ^ 2)
  have P : |p|≤√(p^2+f^2) := abs_le_sqrt (by nlinarith)
  have Q : |f|≤√(p^2+f^2) := abs_le_sqrt (by nlinarith)
  rw [← sq_sqrt (show 0≤ p^2+f^2 by positivity)]
  --> ⊢ … ≤ … * √(p ^ 2 + f ^ 2) ^ 2
  have j0 : 0<1+h*a := by linarith
  obtain ⟨w,e⟩ : ∃ w, w=1/(1+h*a) := ⟨_,rfl⟩
  have W : |w|≤2 := by rw [e,abs_of_pos (by positivity),div_le_iff₀ j0]; /-> ⊢ 1 ≤ 2 * (1 + h * a) -/ linarith
  rw [show ((p-h*c/(2*(1+h*a))*f)/(1+h*a))^2/2-p^2/2+h*(a*p^2+c/2*f*p)=h^2*((a*w*p+c*w^2*f/2)^2/2+p*(a^2*w*p+c*a*w*(1+w)*f/2)) by rw [e]; field_simp; ring,abs_mul,abs_sq]
  --> ⊢ h ^ 2 * |(a * w * p + c * w ^ 2 * f / 2) ^ 2 / 2 + p * (a ^ 2 * w * p + c * a * w * (1 + w) * f / 2)| ≤ …
  iterate 3 grw [abs_add_le]; try simp only [abs_mul,abs_div,abs_pow,abs_two]
  --> ⊢ h ^ 2 * ((|a| * |w| * |p| + |c| * |w| ^ 2 * |f| / 2) ^ 2 / 2 + |p| * (|a| ^ 2 * |w| * |p| + |c| * |a| * |w| * |1 + w| * |f| / 2)) ≤ …
  repeat grw [abs_add_le]
  --> ⊢ h ^ 2 * (… + |p| * (|a| ^ 2 * |w| * |p| + |c| * |a| * |w| * (|1| + |w|) * |f| / 2)) ≤ …
  try simp only [abs_mul,abs_div,abs_pow,abs_two,abs_one]
  --> ⊢ h ^ 2 * (… + |p| * (|a| ^ 2 * |w| * |p| + |c| * |a| * |w| * (1 + |w|) * |f| / 2)) ≤ …
  grw [P,Q,W,A,B]; try grw [P]
  --> ⊢ h ^ 2 * ((5 * 2 * √(p ^ 2 + f ^ 2) + C * 2 ^ 2 * √(p ^ 2 + f ^ 2) / 2) ^ 2 / 2 + √(p ^ 2 + f ^ 2) * (5 ^ 2 * 2 * √(p ^ 2 + f ^ 2) + C * 5 * 2 * (1 + |w|) * √(p ^ 2 + f ^ 2) / 2)) ≤ …
  try grw [W]
  --> ⊢ h ^ 2 * (… + √(p ^ 2 + f ^ 2) * (5 ^ 2 * 2 * √(p ^ 2 + f ^ 2) + C * 5 * 2 * (1 + 2) * √(p ^ 2 + f ^ 2) / 2)) ≤ …
  apply le_of_eq; /-> ⊢ h ^ 2 * ((5 * 2 * √(p ^ 2 + f ^ 2) + C * 2 ^ 2 * √(p ^ 2 + f ^ 2) / 2) ^ 2 / 2 + √(p ^ 2 + f ^ 2) * (5 ^ 2 * 2 * √(p ^ 2 + f ^ 2) + C * 5 * 2 * (1 + 2) * √(p ^ 2 + f ^ 2) / 2)) = ((10 + 2 * C) ^ 2 / 2 + 50 + 15 * C) * h ^ 2 * √(p ^ 2 + f ^ 2) ^ 2 -/ ring
lemma Wp.est {v} (W : Wp v) : ∃ C≥0, ∃ B, ∀ h : ℝ, |h|≤0.05 → 0<2.9+h*(v 0 2.9-v 0 0) → ∃ P : (X9 → ℝ) → X9 → ℝ, (∀ f, St f → ∃ u, St u ∧ P u=f) ∧ ∀ f, St f → St (P f) ∧ |En (2.9+h*(v 0 2.9-v 0 0)) f-En 2.9 (P f)-h*Aq v (P f)|≤ h^2*(C*En 2.9 (P f)+B) := by
  have t0 : (0:ℝ)<2.9 := by norm_num
  obtain ⟨C,hC⟩ := W.c
  --> C : ℝ;  hC : ∀ (z : ℝ), |v 2 z| ≤ C
  obtain ⟨K,K0,hK⟩ := tak C ((abs_nonneg _).trans (hC 0))
  --> K : ℝ;  K0 : K > 0
  --> hK : ∀ (h a c p f : ℝ), 1 / 2 ≤ 1 + h * a → |a| ≤ 5 → |c| ≤ C → |((p - h * c / (2 * (1 + h * a)) * f) / (1 + h * a)) ^ 2 / 2 - p ^ 2 / 2 + h * (a * p ^ 2 + c / 2 * f * p)| ≤ K * h ^ 2 * (p ^ 2 + f ^ 2)
  obtain ⟨A,hA⟩ := (FB.v 2.9).2 1 one_pos
  --> A : ℝ;  hA : ∀ (ψ : X9 → ℝ), St ψ → ∃ a, HI (fun x => Vs k0 1 2.9 x * ψ x ^ 2) a ∧ |a| ≤ 1 * Tq ψ + A
  obtain ⟨B,hB⟩ := coer t0
  --> B : ℝ;  hB : ∀ (ψ : X9 → ℝ), St ψ → Tq ψ ≤ 4 * En 2.9 ψ + B
  refine ⟨4*(K+400),by positivity,(K+400)*B+400*A+9*K,fun h k t => ?_⟩
  --> h : ℝ;  k : |h| ≤ 5e-2;  t : 0 < 2.9 + h * (v 0 2.9 - v 0 0)
  --> ⊢ ∃ P, … ∧ ∀ (f : X9 → ℝ), St f → St (P f) ∧ … ≤ h ^ 2 * (4 * (K + 400) * En 2.9 (P f) + ((K + 400) * B + 400 * A + 9 * K))
  obtain ⟨g,D⟩ := W.df k
  --> g : ℝ → ℝ;  D : Df (fun z => z + h * (v 0 z - v 0 0)) g fun z => √(1 + h * v 1 z)
  refine ⟨_,fun f => D.sur,fun f s => ⟨D.st s,?_⟩⟩
  --> f : X9 → ℝ;  s : St f
  --> ⊢ |En (2.9 + h * (v 0 2.9 - v 0 0)) f - En 2.9 (pull (fun z => z + h * (v 0 z - v 0 0)) (fun z => √(1 + h * v 1 z)) f) - h * Aq v (pull (fun z => z + h * (v 0 z - v 0 0)) (fun z => √(1 + h * v 1 z)) f)| ≤ h ^ 2 * (4 * (K + 400) * En 2.9 (pull (fun z => z + h * (v 0 z - v 0 0)) (fun z => √(1 + h * v 1 z)) f) + ((K + 400) * B + 400 * A + 9 * K))
  have p z : 0<1+h*v 1 z := by linarith [W.j k z]
  have d := D.dv s (β:=fun z => h*v 2 z/(2*(1+h*v 1 z))) fun z => ((((W.d 1 (by simp) z).const_mul h).const_add 1).sqrt (p z).ne').congr_deriv (by have := p z; field_simp; /-> z : ℝ;  this : 0 < 1 + h * v 1 z  ⊢ h * v (1 + 1) z * (1 + h * v 1 z) = h * v (1 + 1) z * √(1 + h * v 1 z) ^ 2 -/ rw [sq_sqrt this.le])
  simp only [sq_sqrt (p _).le] at d
  have S := D.st s
  --> S : St (pull (fun z => z + h * (v 0 z - v 0 0)) (fun z => √(1 + h * v 1 z)) f)
  have I := ((D.cv (s.e t)).sub (S.e t0)).sub ((W.a S).mul h)
  set φ := fun z => z+h*(v 0 z-v 0 0) with hφ
  --> ⊢ |En (2.9 + h * (v 0 2.9 - v 0 0)) f - En 2.9 (pull φ (fun z => √(1 + h * v 1 z)) f) - h * Aq v (pull φ (fun z => √(1 + h * v 1 z)) f)| ≤ h ^ 2 * (4 * (K + 400) * En 2.9 (pull φ (fun z => √(1 + h * v 1 z)) f) + ((K + 400) * B + 400 * A + 9 * K))
  set m := fun z => √(1+h*v 1 z)
  --> ⊢ |En (2.9 + h * (v 0 2.9 - v 0 0)) f - En 2.9 (pull φ m f) - h * Aq v (pull φ m f)| ≤ h ^ 2 * (4 * (K + 400) * En 2.9 (pull φ m f) + ((K + 400) * B + 400 * A + 9 * K))
  set u := pull φ m f with hu
  --> ⊢ |En (2.9 + h * (v 0 2.9 - v 0 0)) f - En 2.9 u - h * Aq v u| ≤ h ^ 2 * (4 * (K + 400) * En 2.9 u + ((K + 400) * B + 400 * A + 9 * K))
  obtain ⟨a,J,l⟩ := hA u S
  --> a : ℝ;  J : HI (fun x => Vs k0 1 2.9 x * u x ^ 2) a;  l : |a| ≤ 1 * Tq u + A
  have J := (((S.t.add (S.n.mul 9)).mul (K*h^2)).add (J.mul (400*h^2)))
  --> J : HI (fun x => K * h ^ 2 * (Tk u x + 9 * u x ^ 2) + 400 * h ^ 2 * (Vs k0 1 2.9 x * u x ^ 2)) (K * h ^ 2 * (Tq u + 9 * 1) + 400 * h ^ 2 * a)
  rw [← I.2]
  --> ⊢ |∫ (x : X9), (fun x => wt m x ^ 2 * (Tk f (PX φ x) / 2 + Vp (2.9 + h * (v 0 2.9 - v 0 0)) (PX φ x) * f (PX φ x) ^ 2) - (Tk u x / 2 + Vp 2.9 x * u x ^ 2) - h * Ak v u x) x| ≤ …
  refine (norm_integral_le_of_norm_le (G:=ℝ) J.1 (.of_forall fun x => ?_)).trans (by rw [J.2]; /-> ⊢ K * h ^ 2 * (Tq u + 9 * 1) + 400 * h ^ 2 * a ≤ … -/ linear_combination h^2*(K+400)*hB u S+400*h^2*(le_abs_self a).trans l)
  --> x : X9  ⊢ ‖…‖ ≤ K * h ^ 2 * (Tk u x + 9 * u x ^ 2) + 400 * h ^ 2 * (Vs k0 1 2.9 x * u x ^ 2)
  have V := Vb (k:=fun a b => k0 (Ph φ a) (Ph φ b)-k0 a b-h*k1 (v 0) a b) (c:=400*h^2) (fun a b => by
    --> J✝ : HI (fun x => Vs k0 1 2.9 x * u x ^ 2) a✝;  l : |a✝| ≤ 1 * Tq u + A
    --> J : HI … (K * h ^ 2 * (Tq u + 9 * 1) + 400 * h ^ 2 * a✝);  a b : Space
    --> ⊢ |k0 (Ph φ a) (Ph φ b) - k0 a b - h * k1 (v 0) a b| ≤ 400 * h ^ 2 * k0 a b
    by_cases e : a=b; /-> e : a = b -/ simp [e,k0,k1]
    --> e : ¬a = b
    exact tay (w:=v 0 (a 2)-v 0 (b 2)) (by simpa [sub_eq_zero]) (norm_nonneg _) k (W.q a b) (by grw [W.l,show |a 2-b 2|≤‖a-b‖ from PiLp.norm_apply_le (a-b) 2]) (by rw [Phn]; simp only [hφ]; ring)) 2.9 x
  --> V : |Vs (fun a b => k0 (Ph φ a) (Ph φ b) - k0 a b - h * k1 (v 0) a b) (-1) 2.9 x| ≤ 400 * h ^ 2 * Vs k0 1 2.9 x
  have z0 : Ph φ (zp 0)=zp 0 := by simp [Ph,zp,hφ]
  have z1 : Ph φ (zp 2.9)=zp (2.9+h*(v 0 2.9-v 0 0)) := rfl
  replace V : |Vp (2.9+h*(v 0 2.9-v 0 0)) (PX φ x)-Vp 2.9 x-h*Vs (k1 (v 0)) (-1) 2.9 x|≤400*h^2*Vs k0 1 2.9 x := by
    refine le_of_eq_of_le (congrArg _ ?_) V
    --> ⊢ … = Vs (fun a b => k0 (Ph φ a) (Ph φ b) - k0 a b - h * k1 (v 0) a b) (-1) 2.9 x
    simp only [Vpe t,Vpe t0,Vs,z0,z1,PX,Finset.sum_add_distrib,Finset.sum_sub_distrib,← Finset.mul_sum]; ring
  have T i : |(∑ k, (wt m x*Dv (eV i k) f (PX φ x))^2)/2-(∑ k, Dv (eV i k) u x^2)/2+h*(v 1 (x i 2)*Dv (eV i 2) u x^2+v 2 (x i 2)/2*u x*Dv (eV i 2) u x)|≤ K*h^2*(∑ k, Dv (eV i k) u x^2+u x^2) := by
    refine le_of_eq_of_le (congrArg _ ?_) ((hK h _ _ (Dv (eV i 2) u x) (u x) (W.j k (x i 2)) (W.b _) (hC (x i 2))).trans ?_)
    --> ⊢ … = ((Dv (eV i 2) u x - h * v 2 ((x i).ofLp 2) / (2 * (1 + h * v 1 ((x i).ofLp 2))) * u x) / (1 + h * v 1 ((x i).ofLp 2))) ^ 2 / 2 - Dv (eV i 2) u x ^ 2 / 2 + h * (v 1 ((x i).ofLp 2) * Dv (eV i 2) u x ^ 2 + v 2 ((x i).ofLp 2) / 2 * u x * Dv (eV i 2) u x)
    · simp [d,Fin.sum_univ_three]; /-> ⊢ (Dv (eV i 0) u x ^ 2 + Dv (eV i 1) u x ^ 2 + …) / 2 - (Dv (eV i 0) u x ^ 2 + Dv (eV i 1) u x ^ 2 + Dv (eV i 2) u x ^ 2) / 2 = ((Dv (eV i 2) u x - h * v 2 ((x i).ofLp 2) / (2 * (1 + h * v 1 ((x i).ofLp 2))) * u x) / (1 + h * v 1 ((x i).ofLp 2))) ^ 2 / 2 - Dv (eV i 2) u x ^ 2 / 2 -/ ring
    --> ⊢ K * h ^ 2 * (Dv (eV i 2) u x ^ 2 + u x ^ 2) ≤ K * h ^ 2 * (∑ k, Dv (eV i k) u x ^ 2 + u x ^ 2)
    · gcongr; simp [Fin.sum_univ_three]; /-> ⊢ 0 ≤ Dv (eV i 0) u x ^ 2 + Dv (eV i 1) u x ^ 2 -/ positivity
  have T := (Finset.abs_sum_le_sum_abs _ .univ).trans (Finset.sum_le_sum fun i _ => T i)
  --> T : |∑ i, (… + …)| ≤ ∑ i, …
  have V := mul_le_mul_of_nonneg_right V (abs_nonneg (u x^2))
  --> V : … * |u x ^ 2| ≤ 400 * h ^ 2 * Vs k0 1 2.9 x * |u x ^ 2|
  rw [← abs_mul,abs_sq] at V
  --> V : |(… - h * Vs (k1 (v 0)) (-1) 2.9 x) * u x ^ 2| ≤ 400 * h ^ 2 * Vs k0 1 2.9 x * u x ^ 2
  refine le_of_eq_of_le (congrArg abs ?_) (((abs_add_le _ _).trans (add_le_add T V)).trans_eq ?_)
  --> ⊢ … = ∑ i, ((∑ k, (wt m x * Dv (eV i k) f (PX φ x)) ^ 2) / 2 - (∑ k, Dv (eV i k) u x ^ 2) / 2 + h * (v 1 ((x i).ofLp 2) * Dv (eV i 2) u x ^ 2 + v 2 ((x i).ofLp 2) / 2 * u x * Dv (eV i 2) u x)) + (Vp (2.9 + h * (v 0 2.9 - v 0 0)) (PX φ x) - Vp 2.9 x - h * Vs (k1 (v 0)) (-1) 2.9 x) * u x ^ 2
  · simp only [Ak,Tk,mul_pow,Finset.sum_add_distrib,Finset.sum_sub_distrib,← Finset.mul_sum,← Finset.sum_div,show u x=wt m x*f (PX φ x) from rfl]; ring
  --> ⊢ ∑ i, K * h ^ 2 * (∑ k, Dv (eV i k) u x ^ 2 + u x ^ 2) + 400 * h ^ 2 * Vs k0 1 2.9 x * u x ^ 2 = …
  · simp only [Tk,← Finset.mul_sum,Finset.sum_add_distrib,Finset.sum_const,Finset.card_univ,Fintype.card_fin]; /-> ⊢ K * h ^ 2 * (∑ x_1, ∑ k, Dv (eV x_1 k) u x ^ 2 + 9 • u x ^ 2) + … = K * h ^ 2 * (∑ x_1, ∑ k, Dv (eV x_1 k) u x ^ 2 + 9 * u x ^ 2) + … -/ ring
lemma cle {t f} (h : 0< t) (s : St f) : curve t≤ En t f := by
  obtain ⟨C,H⟩ := coer h
  --> C : ℝ;  H : ∀ (ψ : X9 → ℝ), St ψ → Tq ψ ≤ 4 * En t ψ + C
  rw [curv h]; /-> ⊢ sInf (En t '' {ψ | St ψ}) ≤ En t f -/ exact csInf_le ⟨-C/4,by rintro _ ⟨u,s,rfl⟩; linarith [H u s,St.t s |>.nn (Tk0 _)]⟩ ⟨f,s,rfl⟩
lemma final {v w L M U} (V : Wp v) (W : Wp w) (a : 0< v 0 2.9-v 0 0) (b : w 0 2.9-w 0 0<0) (hL : ∀ f, St f → L≤ En 2.9 f+Aq v f) (hM : ∀ f, St f → M≤ En 2.9 f+Aq w f) (T : ∀ E, (∀ f, St f → E≤ En 2.9 f) → E≤ U) : (L-U)/(v 0 2.9-v 0 0)≤ quantity ∧ quantity≤(M-U)/(w 0 2.9-w 0 0) := by
  have t0 : (0:ℝ)<2.9 := by norm_num
  have N : ∃ f, St f := by by_contra h; /-> h : ¬∃ f, St f  ⊢ False -/ linarith [T (U+1) fun f s => (h ⟨f,s⟩).elim]
  have lec {t E} (h : 0< t) (k : ∀ f, St f → E≤ En t f) : E≤ curve t := by rw [curv h]; /-> ⊢ E ≤ sInf (En t '' {ψ | St ψ}) -/ exact le_csInf (Set.Nonempty.image _ N) (forall_mem_image.2 k)
  have u := T _ fun f => cle t0
  --> u : curve 2.9 ≤ U
  obtain ⟨C,C0,B,H⟩ := V.est; obtain ⟨D,D0,A,K⟩ := W.est
  --> C : ℝ;  C0 : C ≥ 0;  B : ℝ
  --> H : ∀ (h : ℝ), |h| ≤ 5e-2 → 0 < 2.9 + h * (v 0 2.9 - v 0 0) → ∃ P, (∀ (f : X9 → ℝ), St f → ∃ u, St u ∧ P u = f) ∧ ∀ (f : X9 → ℝ), St f → St (P f) ∧ |En (2.9 + h * (v 0 2.9 - v 0 0)) f - En 2.9 (P f) - h * Aq v (P f)| ≤ h ^ 2 * (C * En 2.9 (P f) + B)
  --> D : ℝ;  D0 : D ≥ 0;  A : ℝ
  --> K : ∀ (h : ℝ), |h| ≤ 5e-2 → 0 < 2.9 + h * (w 0 2.9 - w 0 0) → ∃ P, (∀ (f : X9 → ℝ), St f → ∃ u, St u ∧ P u = f) ∧ ∀ (f : X9 → ℝ), St f → St (P f) ∧ |En (2.9 + h * (w 0 2.9 - w 0 0)) f - En 2.9 (P f) - h * Aq w (P f)| ≤ h ^ 2 * (D * En 2.9 (P f) + A)
  generalize v 0 2.9-v 0 0=s at *; generalize w 0 2.9-w 0 0=r at *
  --> s : ℝ;  a : 0 < s
  --> H : ∀ (h : ℝ), |h| ≤ 5e-2 → 0 < 2.9 + h * s → ∃ P, … ∧ ∀ (f : X9 → ℝ), St f → St (P f) ∧ |En (2.9 + h * s) f - En 2.9 (P f) - h * Aq v (P f)| ≤ h ^ 2 * (C * En 2.9 (P f) + B)
  --> r : ℝ;  b : r < 0
  --> K : ∀ (h : ℝ), |h| ≤ 5e-2 → 0 < 2.9 + h * r → ∃ P, … ∧ ∀ (f : X9 → ℝ), St f → St (P f) ∧ |En (2.9 + h * r) f - En 2.9 (P f) - h * Aq w (P f)| ≤ h ^ 2 * (D * En 2.9 (P f) + A)
  --> ⊢ (L - U) / s ≤ quantity ∧ quantity ≤ (M - U) / r
  have ev {f : ℝ → ℝ} (c) (h : Continuous f) (k : f 0< c) : ∀ᶠ x in 𝓝[>] 0, f x< c := nhdsWithin_le_nhds ((h.tendsto 0).eventually_lt_const k)
  have X : ∀ᶠ x in 𝓝[>] (0:ℝ), (L-U)/s+x*(-(C*curve 2.9+B)/s^2)≤(curve (2.9+x)-curve 2.9)/x := by
    filter_upwards [self_mem_nhdsWithin,ev (f:=fun x => |x/s|) 0.05 (by fun_prop) (by norm_num),ev (f:=fun x => x/s+C*(x/s)^2) 1 (by fun_prop) (by norm_num)] with x (p : 0< x) q l
    --> x : ℝ;  p : 0 < x;  q : |x / s| < 5e-2;  l : x / s + C * (x / s) ^ 2 < 1
    have H := H _ q.le; rw [div_mul_cancel₀ _ a.ne'] at H
    --> H : 0 < 2.9 + x → ∃ P, … ∧ ∀ (f : X9 → ℝ), St f → St (P f) ∧ |En (2.9 + x) f - En 2.9 (P f) - x / s * Aq v (P f)| ≤ (x / s) ^ 2 * (C * En 2.9 (P f) + B)
    obtain ⟨P,_,H⟩ := H (by positivity)
    --> P : (X9 → ℝ) → X9 → ℝ;  left✝ : ∀ (f : X9 → ℝ), St f → ∃ u, St u ∧ P u = f
    --> H : ∀ (f : X9 → ℝ), St f → St (P f) ∧ |En (2.9 + x) f - En 2.9 (P f) - x / s * Aq v (P f)| ≤ (x / s) ^ 2 * (C * En 2.9 (P f) + B)
    rw [le_div_iff₀ p,le_sub_iff_add_le]; refine lec (by positivity) fun f k => ?_
    --> f : X9 → ℝ;  k : St f
    --> ⊢ ((L - U) / s + x * (-(C * curve 2.9 + B) / s ^ 2)) * x + curve 2.9 ≤ En (2.9 + x) f
    obtain ⟨k,e⟩ := H f k
    --> k : St (P f)
    --> e : |En (2.9 + x) f - En 2.9 (P f) - x / s * Aq v (P f)| ≤ (x / s) ^ 2 * (C * En 2.9 (P f) + B)
    have := sub_pos.2 l
    --> this : 0 < 1 - (x / s + C * (x / s) ^ 2)
    linear_combination (abs_le.1 e).1+x/s*(hL _ k+u)+(1-(x/s+C*(x/s)^2))*cle t0 k
  have Y : ∀ᶠ x in 𝓝[>] (0:ℝ), (curve (2.9+x)-curve 2.9)/x≤(M-U)/r+x*((D*curve 2.9+A)/r^2) := by
    filter_upwards [self_mem_nhdsWithin,ev (f:=fun x => |x/r|) 0.05 (by fun_prop) (by norm_num)] with x (p : 0< x) q
    --> x : ℝ;  p : 0 < x;  q : |x / r| < 5e-2
    have H := K _ q.le; rw [div_mul_cancel₀ _ b.ne] at H
    --> H : 0 < 2.9 + x → ∃ P, … ∧ ∀ (f : X9 → ℝ), St f → St (P f) ∧ |En (2.9 + x) f - En 2.9 (P f) - x / r * Aq w (P f)| ≤ (x / r) ^ 2 * (D * En 2.9 (P f) + A)
    obtain ⟨P,S,H⟩ := H (by positivity)
    --> P : (X9 → ℝ) → X9 → ℝ;  S : ∀ (f : X9 → ℝ), St f → ∃ u, St u ∧ P u = f
    --> H : ∀ (f : X9 → ℝ), St f → St (P f) ∧ |En (2.9 + x) f - En 2.9 (P f) - x / r * Aq w (P f)| ≤ (x / r) ^ 2 * (D * En 2.9 (P f) + A)
    have n : 0< -(x/r) := neg_pos.2 (div_neg_of_pos_of_neg p b)
    have m : 0<1+-(x/r)+D*(x/r)^2 := by positivity
    have := (div_le_iff₀ m (b:=curve (2.9+x)-x/r*M-(x/r)^2*A)).1 (lec t0 fun f k => by
      --> f : X9 → ℝ;  k : St f
      --> ⊢ (curve (2.9 + x) - x / r * M - (x / r) ^ 2 * A) / (1 + -(x / r) + D * (x / r) ^ 2) ≤ En 2.9 f
      obtain ⟨f,l,rfl⟩ := S f k
      --> l : St f;  k : St (P f)
      --> ⊢ (curve (2.9 + x) - x / r * M - (x / r) ^ 2 * A) / (1 + -(x / r) + D * (x / r) ^ 2) ≤ En 2.9 (P f)
      rw [div_le_iff₀ m]; /-> ⊢ curve (2.9 + x) - x / r * M - (x / r) ^ 2 * A ≤ En 2.9 (P f) * (1 + -(x / r) + D * (x / r) ^ 2) -/ linear_combination (abs_le.1 (H f l).2).2+(-(x/r))*hM _ k+cle (add_pos t0 p) l)
    --> this : curve (2.9 + x) - x / r * M - (x / r) ^ 2 * A ≤ curve 2.9 * (1 + -(x / r) + D * (x / r) ^ 2)
    rw [div_le_iff₀ p]; /-> ⊢ curve (2.9 + x) - curve 2.9 ≤ ((M - U) / r + x * ((D * curve 2.9 + A) / r ^ 2)) * x -/ linear_combination this+(-(x/r))*u
  have l (a b : ℝ) : Tendsto (fun x => a+x*b) (𝓝[>] 0) (𝓝 a) := (Continuous.tendsto' (by fun_prop) _ _ (by simp)).mono_left nhdsWithin_le_nhds
  exact ⟨(l _ _).liminf_eq.ge.trans (liminf_le_liminf X (l _ _).isBoundedUnder_ge ((l _ _).isBoundedUnder_le.mono_le Y).isCoboundedUnder_ge),(liminf_le_liminf Y ((l _ _).isBoundedUnder_ge.mono_ge X) (l _ _).isCoboundedUnder_ge).trans (l _ _).liminf_eq.le⟩
lemma sge (e k z) : sg e k z=sigmoid (wk e k*(z-wz e k)) := by simp [sg,sigmoid]
lemma sg01 (e k z) : sg e k z ∈ Icc 0 1 := by rw [sge]; /-> ⊢ (wk e k * (z - wz e k)).sigmoid ∈ Icc 0 1 -/ exact ⟨sigmoid_nonneg _,sigmoid_le_one _⟩
lemma Ss (e f n) : Sm (SS e f n) := ContDiff.sum fun k _ => contDiff_const.mul (by
  --> ⊢ ContDiff ℝ ↑⊤ fun x => pl n (sg e k x)
  have : ContDiff ℝ (⊤:ℕ∞) (sg e k) := contDiff_const.div (by fun_prop) fun x => by positivity
  unfold pl; /-> ⊢ ContDiff ℝ ↑⊤ fun x => if n = 0 then sg e k x else if n = 1 then sg e k x * (1 - sg e k x) else if n = 2 then sg e k x * (1 - sg e k x) * (1 - 2 * sg e k x) else sg e k x * (1 - sg e k x) * (1 - 6 * sg e k x * (1 - sg e k x)) -/ split_ifs <;> fun_prop)
@[fun_prop] lemma Sc (e f n) : Continuous (SS e f n) := (Ss e f n).d.continuous
lemma Sd (e f n) (h : n<3) (z) : HasDerivAt (SS e f n) (SS e f (n+1) z) z := HasDerivAt.fun_sum fun k _ => by
  --> ⊢ HasDerivAt (fun y => wa e f k * wk e k ^ n * pl n (sg e k y)) (wa e f k * wk e k ^ (n + 1) * pl (n + 1) (sg e k z)) z
  have d : HasDerivAt (sg e k) (sg e k z*(1-sg e k z)*wk e k) z := by
    simp only [funext (sge e k)]; /-> ⊢ HasDerivAt (fun x => (wk e k * (x - wz e k)).sigmoid) ((wk e k * (z - wz e k)).sigmoid * (1 - (wk e k * (z - wz e k)).sigmoid) * wk e k) z -/ exact ((hasDerivAt_sigmoid _).comp z (((hasDerivAt_id z).sub_const _).const_mul _)).congr_deriv (by simp)
  have q := d.fun_mul (d.const_sub 1)
  --> q : HasDerivAt (fun i => sg e k i * (1 - sg e k i)) (sg e k z * (1 - sg e k z) * wk e k * (1 - sg e k z) + sg e k z * -(sg e k z * (1 - sg e k z) * wk e k)) z
  interval_cases n
  --> h : 0 < 3
  --> ⊢ HasDerivAt (fun y => wa e f k * wk e k ^ 0 * pl 0 (sg e k y)) (wa e f k * wk e k ^ (0 + 1) * pl (0 + 1) (sg e k z)) z
  · exact (d.const_mul _).congr_deriv (by simp [pl]; /-> ⊢ wa e f k * (sg e k z * (1 - sg e k z) * wk e k) = wa e f k * wk e k * (sg e k z * (1 - sg e k z)) -/ ring)
  --> h : 1 < 3
  --> ⊢ HasDerivAt (fun y => wa e f k * wk e k ^ 1 * pl 1 (sg e k y)) (wa e f k * wk e k ^ (1 + 1) * pl (1 + 1) (sg e k z)) z
  · exact (q.const_mul _).congr_deriv (by simp [pl]; /-> ⊢ wa e f k * wk e k * (sg e k z * (1 - sg e k z) * wk e k * (1 - sg e k z) + -(sg e k z * (sg e k z * (1 - sg e k z) * wk e k))) = wa e f k * wk e k ^ 2 * (sg e k z * (1 - sg e k z) * (1 - 2 * sg e k z)) -/ ring)
  --> h : 2 < 3
  --> ⊢ HasDerivAt (fun y => wa e f k * wk e k ^ 2 * pl 2 (sg e k y)) (wa e f k * wk e k ^ (2 + 1) * pl (2 + 1) (sg e k z)) z
  · exact ((q.fun_mul ((d.const_mul 2).const_sub 1)).const_mul _).congr_deriv (by simp [pl]; /-> ⊢ wa e f k * wk e k ^ 2 * ((sg e k z * (1 - sg e k z) * wk e k * (1 - sg e k z) + -(sg e k z * (sg e k z * (1 - sg e k z) * wk e k))) * (1 - 2 * sg e k z) + -(sg e k z * (1 - sg e k z) * (2 * (sg e k z * (1 - sg e k z) * wk e k)))) = wa e f k * wk e k ^ 3 * (sg e k z * (1 - sg e k z) * (1 - 6 * sg e k z * (1 - sg e k z))) -/ ring)
lemma plL (n) {x y : ℝ} (h : x ∈ Icc 0 1) (k : y ∈ Icc 0 1) : |pl n x-pl n y|≤|x-y| := by
  obtain ⟨a,b⟩ := h; obtain ⟨c,d⟩ := k
  --> a : 0 ≤ x;  b : x ≤ 1;  c : 0 ≤ y;  d : y ≤ 1
  have p : |1-x-y|≤1 := abs_le.2 ⟨by linarith,by linarith⟩
  have H {u} q (e : u=q*(x-y)) (h : |q|≤1) : |u|≤|x-y| := by grw [e,abs_mul,h,one_mul]
  unfold pl; split_ifs
  --> h✝ : n = 0  ⊢ |x - y| ≤ |x - y|
  · rfl
  --> h✝¹ : ¬n = 0;  h✝ : n = 1  ⊢ |x * (1 - x) - y * (1 - y)| ≤ |x - y|
  · exact H _ (by ring) p
  --> h✝² : ¬n = 0;  h✝¹ : ¬n = 1;  h✝ : n = 2
  --> ⊢ |x * (1 - x) * (1 - 2 * x) - y * (1 - y) * (1 - 2 * y)| ≤ |x - y|
  · exact H (1-3*(x+y)+2*(x^2+x*y+y^2)) (by ring) (abs_le.2 ⟨by nlinarith [sq_nonneg (x+y-1),sq_nonneg (x-y)],by nlinarith⟩)
  --> h✝² : ¬n = 0;  h✝¹ : ¬n = 1;  h✝ : ¬n = 2
  --> ⊢ |x * (1 - x) * (1 - 6 * x * (1 - x)) - y * (1 - y) * (1 - 6 * y * (1 - y))| ≤ |x - y|
  · refine H ((1-x-y)*(1-6*(x*(1-x)+y*(1-y)))) (by ring) ?_
    --> ⊢ |(1 - x - y) * (1 - 6 * (x * (1 - x) + y * (1 - y)))| ≤ 1
    have l : 3*(1-x-y)^2≥6*(x*(1-x)+y*(1-y))*0 := by rw [mul_zero]; /-> ⊢ 3 * (1 - x - y) ^ 2 ≥ 0 -/ positivity
    have u : 6*(x*(1-x)+y*(1-y))≤3-3*|1-x-y|^2 := by rw [sq_abs]; /-> ⊢ 6 * (x * (1 - x) + y * (1 - y)) ≤ 3 - 3 * (1 - x - y) ^ 2 -/ nlinarith [sq_nonneg (x-y)]
    have v : 0≤ x*(1-x)+y*(1-y) := by nlinarith
    rw [abs_mul]; have t := abs_nonneg (1-x-y)
    --> t : 0 ≤ |1 - x - y|  ⊢ |1 - x - y| * |1 - 6 * (x * (1 - x) + y * (1 - y))| ≤ 1
    generalize |1-x-y|=r at p u t
    --> r : ℝ;  p : r ≤ 1;  u : 6 * (x * (1 - x) + y * (1 - y)) ≤ 3 - 3 * r ^ 2;  t : 0 ≤ r
    --> ⊢ r * |1 - 6 * (x * (1 - x) + y * (1 - y))| ≤ 1
    rcases abs_cases (1-6*(x*(1-x)+y*(1-y))) with e|e <;> rw [e.1]
    --> e : |1 - 6 * (x * (1 - x) + y * (1 - y))| = 1 - 6 * (x * (1 - x) + y * (1 - y)) ∧ 0 ≤ 1 - 6 * (x * (1 - x) + y * (1 - y))
    --> ⊢ r * (1 - 6 * (x * (1 - x) + y * (1 - y))) ≤ 1
    · linear_combination p+6*r*v
    --> e : |1 - 6 * (x * (1 - x) + y * (1 - y))| = -(1 - 6 * (x * (1 - x) + y * (1 - y))) ∧ 1 - 6 * (x * (1 - x) + y * (1 - y)) < 0
    --> ⊢ r * -(1 - 6 * (x * (1 - x) + y * (1 - y))) ≤ 1
    · linear_combination r*u+3*(r+1)*sq_nonneg (r-1/2)+p/4+t/2
def InZ (e j z) := (j=0 ∨ zf e (j-1)≤ z) ∧ (j=nz*ns+1 ∨ z≤ zf e j)
lemma inz {e j z} (h : z ∈ Ioc (zf e j) (zf e (j+1))) : InZ e (j+1) z := ⟨.inr h.1.le,.inr h.2⟩
lemma exz (e z) : ∃ j< nz*ns+2, InZ e j z := by
  rcases le_or_gt z (zf e 0) with a|a; /-> a : z ≤ zf e 0 -/ exact ⟨0,by omega,.inl rfl,.inr a⟩
  --> a : zf e 0 < z
  rcases le_or_gt z (zf e (nz*ns)) with b|b
  --> b : z ≤ zf e (nz * ns)
  · obtain ⟨j,h,k⟩ := findc _ _ ⟨a,b⟩; /-> j : ℕ;  h : j < nz * ns;  k : z ∈ Ioc (zf e j) (zf e (j + 1)) -/ exact ⟨j+1,by omega,inz k⟩
  --> b : zf e (nz * ns) < z
  · exact ⟨_,by omega,.inr b.le,.inl (rfl : nz*ns+1=_)⟩
def Φ (e z) := 1.0001*z+SS e 1 0 z
def ks (e a b) := k0 a b+k1 (SS e 0 0) a b
def Us (e s) (x : Space) := ∑ a ∈ range ng, gq e a*Kf (s+gs e a) (Ph (Φ e) x) (zp (gc e a))-kk (2*s) 0/2
def WS (e : ℕ) : Finset ℝ := insert 10000 ((range nr ×ˢ range nz).image fun p => wi e p.1 p.2)
def Um (e) (x : Space) := (WS e).sup' (Finset.insert_nonempty _ _) (Us e · x)
@[fun_prop] lemma Umc (e) : Continuous (Um e) := Continuous.finset_sup'_apply _ fun s _ => by unfold Us Kf Ph Φ; /-> ⊢ Continuous fun x => ∑ a ∈ range ng, gq e a * kk (s + gs e a) (‖!₂[x.ofLp 0, x.ofLp 1, 1.0001 * x.ofLp 2 + SS e 1 0 (x.ofLp 2)] - zp (gc e a)‖ ^ 2) - kk (2 * s) 0 / 2 -/ fun_prop
def cu (e c x) := (1/‖x-zp c‖)^2/700000-ks e x (zp c)
def Wt (e) (x : Space) := Um e x+SS e 0 3 (x 2)/4+eps e+7*cu e 0 x+3*cu e 2.9 x
lemma cyn (φ p c) : ‖cyl φ p-zp c‖^2=p.1^2+(p.2-c)^2 := by rw [ns3,← cyl2 φ p]; /-> ⊢ (cyl φ p - zp c).ofLp 0 ^ 2 + (cyl φ p - zp c).ofLp 1 ^ 2 + (cyl φ p - zp c).ofLp 2 ^ 2 = (cyl φ p).ofLp 0 ^ 2 + (cyl φ p).ofLp 1 ^ 2 + (p.2 - c) ^ 2 -/ simp [zp,cyl]
lemma hold {R z P w : ℝ} (r : 0≤ R) (z0 : 0≤ z) (P0 : 0≤ P) (w0 : 0≤ w) (h : z^3≤ P*w^2) : (R+z)^3≤(R+P)*(R+w)^2 := by
  have am {a b c : ℝ} (p : 0≤ a) (q : 0≤ b) (h : c^3≤ a*b^2) : 3*c≤ a+2*b := le_of_pow_le_pow_left₀ (n:=3) (by simp) (by positivity) (by linear_combination 27*h+(a+8*b)*sq_nonneg (a-b))
  have a := am P0 w0 h
  --> a : 3 * z ≤ P + 2 * w
  have b := am (c:=z^2) (sq_nonneg w) (mul_nonneg P0 w0) (by linear_combination pow_le_pow_left₀ (by positivity) h 2)
  --> b : 3 * z ^ 2 ≤ w ^ 2 + 2 * (P * w)
  linear_combination h+R*b+R^2*a
section
variable (F : Facts) {e : ℕ} (he : e<2)
include F he
lemma enc {j z} (h : InZ e j z) (f n) : |SS e f n z-mid e f n j|≤ rad e f n j := by
  rw [SS,mid,← Finset.sum_sub_distrib]
  --> ⊢ |∑ x ∈ range nk, (wa e f x * wk e x ^ n * pl n (sg e x z) - wa e f x * wk e x ^ n * pl n ((slo e j x + shi e j x) / 2))| ≤ rad e f n j
  refine (Finset.abs_sum_le_sum_abs _ _).trans (Finset.sum_le_sum fun k l => ?_)
  --> k : ℕ;  l : k ∈ range nk
  --> ⊢ |wa e f k * wk e k ^ n * pl n (sg e k z) - wa e f k * wk e k ^ n * pl n ((slo e j k + shi e j k) / 2)| ≤ |wa e f k * wk e k ^ n| * ((shi e j k - slo e j k) / 2)
  have w := (F.2.1 e he).1 k (by simpa using l)
  --> w : 0 < wk e k
  have m : Monotone (sg e k) := fun a b h => by simp only [sge]; /-> a b : ℝ;  h : a ≤ b  ⊢ (wk e k * (a - wz e k)).sigmoid ≤ (wk e k * (b - wz e k)).sigmoid -/ exact sigmoid_monotone (by gcongr)
  have s := sg01 e k
  --> s : ∀ (z : ℝ), sg e k z ∈ Icc 0 1
  have a : 0≤ slo e j k ∧ slo e j k≤ sg e k z := by unfold slo; split_ifs with q; exact ⟨le_rfl,(s z).1⟩; /-> q : ¬j = 0  ⊢ 0 ≤ sg e k (zf e (j - 1)) ∧ sg e k (zf e (j - 1)) ≤ sg e k z -/ exact ⟨(s _).1,m (h.1.resolve_left q)⟩
  have b : shi e j k≤1 ∧ sg e k z≤ shi e j k := by unfold shi; split_ifs with q; exact ⟨le_rfl,(s z).2⟩; /-> q : ¬j = nz * ns + 1  ⊢ slo e (j + 1) k ≤ 1 ∧ sg e k z ≤ slo e (j + 1) k -/ exact ⟨(s _).2,m (h.2.resolve_left q)⟩
  rw [← mul_sub,abs_mul]; gcongr
  --> ⊢ |pl n (sg e k z) - pl n ((slo e j k + shi e j k) / 2)| ≤ (shi e j k - slo e j k) / 2
  exact (plL n (s z) (by constructor <;> linarith)).trans (abs_le.2 (by constructor <;> linarith))
lemma en2 {j z} (h : InZ e j z) (f n) : lo e f n j≤ SS e f n z ∧ SS e f n z≤ hi e f n j := by
  have := abs_le.1 (enc F he h f n); unfold lo hi; /-> this : -rad e f n j ≤ SS e f n z - mid e f n j ∧ SS e f n z - mid e f n j ≤ rad e f n j  ⊢ mid e f n j - rad e f n j ≤ SS e f n z ∧ SS e f n z ≤ mid e f n j + rad e f n j -/ constructor <;> linarith
lemma glob (z) : -5≤ SS e 0 1 z ∧ SS e 0 1 z≤0.499 ∧ 1≤(1.0001+SS e 1 1 z)*(1-SS e 0 1 z) ∧ 0.05≤ eps e+SS e 0 3 z/4 := by
  obtain ⟨j,h,k⟩ := exz e z
  --> j : ℕ;  h : j < nz * ns + 2;  k : InZ e j z
  obtain ⟨a,b,c,d⟩ := (F.2.1 e he).2.1 j h
  --> a : -5 < lo e 0 1 j;  b : hi e 0 1 j < 0.499;  c : 1 < (1.0001 + lo e 1 1 j) * (1 - hi e 0 1 j)
  --> d : 5e-2 < eps e + lo e 0 3 j / 4
  have E := en2 F he k
  --> E : ∀ (f n : ℕ), lo e f n j ≤ SS e f n z ∧ SS e f n z ≤ hi e f n j
  refine ⟨by linarith [E 0 1],by linarith [E 0 1],c.le.trans (mul_le_mul_of_nonneg ?_ ?_ (by nlinarith) ?_),by linarith [E 0 3]⟩ <;> linarith [E 0 1,E 1 1]
lemma wp : Wp (SS e 0) := by
  refine ⟨Ss e 0,Sd e 0,fun z => abs_le.2 (by constructor <;> linarith [glob F he z]),∑ k ∈ range nk, |wa e 0 k*wk e k^2|,fun z => (Finset.abs_sum_le_sum_abs _ _).trans (Finset.sum_le_sum fun k _ => ?_)⟩
  --> z : ℝ;  k : ℕ;  x✝ : k ∈ range nk
  --> ⊢ |wa e 0 k * wk e k ^ 2 * pl 2 (sg e k z)| ≤ |wa e 0 k * wk e k ^ 2|
  have := plL 2 (sg01 e k z) (y:=0) (by simp)
  --> this : |pl 2 (sg e k z) - pl 2 0| ≤ |sg e k z - 0|
  rw [show pl 2 0=0 by simp [pl],sub_zero,sub_zero,abs_of_nonneg (sg01 e k z).1] at this
  --> this : |pl 2 (sg e k z)| ≤ sg e k z
  grw [abs_mul,this,(sg01 e k z).2,mul_one]
lemma stre (a b : ℝ) : (a-b)^2/2≤(a-b)^2-(SS e 0 0 a-SS e 0 0 b)*(a-b) ∧ ((a-b)^2)^3≤(Φ e a-Φ e b)^2*((a-b)^2-(SS e 0 0 a-SS e 0 0 b)*(a-b))^2 := by
  wlog h : b≤ a generalizing a b
  --> this : ∀ (a b : ℝ), b ≤ a → (a - b) ^ 2 / 2 ≤ (a - b) ^ 2 - (SS e 0 0 a - SS e 0 0 b) * (a - b) ∧ ((a - b) ^ 2) ^ 3 ≤ (Φ e a - Φ e b) ^ 2 * ((a - b) ^ 2 - (SS e 0 0 a - SS e 0 0 b) * (a - b)) ^ 2
  --> h : ¬b ≤ a
  · have := this b a (by linarith); /-> this : (b - a) ^ 2 / 2 ≤ (b - a) ^ 2 - (SS e 0 0 b - SS e 0 0 a) * (b - a) ∧ ((b - a) ^ 2) ^ 3 ≤ (Φ e b - Φ e a) ^ 2 * ((b - a) ^ 2 - (SS e 0 0 b - SS e 0 0 a) * (b - a)) ^ 2 -/ constructor <;> linarith
  --> h : b ≤ a
  have d f z := Sd e f 0 (by simp) z
  --> d : ∀ (f : ℕ) (z : ℝ), HasDerivAt (SS e f 0) (SS e f (0 + 1) z) z
  have A := monotone_of_hasDerivAt_nonneg (fun z => ((hasDerivAt_id' z).div_const 2).fun_sub (d 0 z)) (fun z => by dsimp; linarith [glob F he z]) h
  --> A : (fun i => i / 2 - SS e 0 0 i) b ≤ (fun i => i / 2 - SS e 0 0 i) a
  have B t := monotone_of_hasDerivAt_nonneg (fun z => (((hasDerivAt_id' z).const_mul (1.0001+t^2+2*t)).fun_add (d 1 z)).fun_sub ((d 0 z).const_mul (t^2))) (fun z => by
    --> t z : ℝ
    --> ⊢ 0 z ≤ (fun z => (1.0001 + t ^ 2 + 2 * t) * 1 + SS e 1 (0 + 1) z - t ^ 2 * SS e 0 (0 + 1) z) z
    obtain ⟨_,p,q,_⟩ := glob F he z
    --> left✝ : -5 ≤ SS e 0 1 z;  p : SS e 0 1 z ≤ 0.499;  q : 1 ≤ (1.0001 + SS e 1 1 z) * (1 - SS e 0 1 z)
    --> right✝ : 5e-2 ≤ eps e + SS e 0 3 z / 4
    refine nonneg_of_mul_nonneg_left (b:=1-SS e 0 1 z) ?_ (by linarith)
    --> ⊢ 0 ≤ (fun z => (1.0001 + t ^ 2 + 2 * t) * 1 + SS e 1 (0 + 1) z - t ^ 2 * SS e 0 (0 + 1) z) z * (1 - SS e 0 1 z)
    linear_combination q+sq_nonneg (t*(1-SS e 0 1 z)+1)) h
  --> B : ∀ (t : ℝ), (fun i => (1.0001 + t ^ 2 + 2 * t) * i + SS e 1 0 i - t ^ 2 * SS e 0 0 i) b ≤ (fun i => (1.0001 + t ^ 2 + 2 * t) * i + SS e 1 0 i - t ^ 2 * SS e 0 0 i) a
  simp only at A B
  --> A : b / 2 - SS e 0 0 b ≤ a / 2 - SS e 0 0 a
  --> B : ∀ (t : ℝ), (1.0001 + t ^ 2 + 2 * t) * b + SS e 1 0 b - t ^ 2 * SS e 0 0 b ≤ (1.0001 + t ^ 2 + 2 * t) * a + SS e 1 0 a - t ^ 2 * SS e 0 0 a
  have C := discrim_le_zero (a:=a-b-(SS e 0 0 a-SS e 0 0 b)) (b:=2*(a-b)) (c:=Φ e a-Φ e b) fun t => by unfold Φ; /-> t : ℝ  ⊢ 0 ≤ (a - b - (SS e 0 0 a - SS e 0 0 b)) * (t * t) + 2 * (a - b) * t + (1.0001 * a + SS e 1 0 a - (1.0001 * b + SS e 1 0 b)) -/ linarith [B t]
  --> C : discrim (a - b - (SS e 0 0 a - SS e 0 0 b)) (2 * (a - b)) (Φ e a - Φ e b) ≤ 0
  rw [discrim,sub_nonpos] at C
  --> C : (2 * (a - b)) ^ 2 ≤ 4 * (a - b - (SS e 0 0 a - SS e 0 0 b)) * (Φ e a - Φ e b)
  exact ⟨by nlinarith,by linear_combination (a-b)^2/16*pow_le_pow_left₀ (sq_nonneg _) C 2⟩
lemma kerl {a b : Space} (h : a≠b) {s} (p : 0< s) : Kf s (Ph (Φ e) a) (Ph (Φ e) b)≤ ks e a b := by
  obtain ⟨A,B⟩ := stre F he (a 2) (b 2)
  --> A : (a.ofLp 2 - b.ofLp 2) ^ 2 / 2 ≤ (a.ofLp 2 - b.ofLp 2) ^ 2 - (SS e 0 0 (a.ofLp 2) - SS e 0 0 (b.ofLp 2)) * (a.ofLp 2 - b.ofLp 2)
  --> B : ((a.ofLp 2 - b.ofLp 2) ^ 2) ^ 3 ≤ (Φ e (a.ofLp 2) - Φ e (b.ofLp 2)) ^ 2 * ((a.ofLp 2 - b.ofLp 2) ^ 2 - (SS e 0 0 (a.ofLp 2) - SS e 0 0 (b.ofLp 2)) * (a.ofLp 2 - b.ofLp 2)) ^ 2
  have r : 0<‖a-b‖ := by simpa [sub_eq_zero]
  have R : 0≤‖a-b‖^2-(a 2-b 2)^2 := by simp [ns3]; /-> ⊢ 0 ≤ (a.ofLp 0 - b.ofLp 0) ^ 2 + (a.ofLp 1 - b.ofLp 1) ^ 2 -/ positivity
  have w := le_trans (by positivity) A
  --> w : 0 ≤ (a.ofLp 2 - b.ofLp 2) ^ 2 - (SS e 0 0 (a.ofLp 2) - SS e 0 0 (b.ofLp 2)) * (a.ofLp 2 - b.ofLp 2)
  have H := hold R (sq_nonneg _) (sq_nonneg _) w B
  --> H : (‖a - b‖ ^ 2 - (a.ofLp 2 - b.ofLp 2) ^ 2 + (a.ofLp 2 - b.ofLp 2) ^ 2) ^ 3 ≤ (‖a - b‖ ^ 2 - (a.ofLp 2 - b.ofLp 2) ^ 2 + (Φ e (a.ofLp 2) - Φ e (b.ofLp 2)) ^ 2) * (‖a - b‖ ^ 2 - (a.ofLp 2 - b.ofLp 2) ^ 2 + ((a.ofLp 2 - b.ofLp 2) ^ 2 - (SS e 0 0 (a.ofLp 2) - SS e 0 0 (b.ofLp 2)) * (a.ofLp 2 - b.ofLp 2))) ^ 2
  rw [← Phn,sub_add_cancel,← mul_pow,pow_right_comm] at H
  --> H : (‖a - b‖ ^ 3) ^ 2 ≤ (‖Ph (Φ e) a - Ph (Φ e) b‖ * …) ^ 2
  have H := le_of_pow_le_pow_left₀ (by simp) (by positivity) H
  --> H : ‖a - b‖ ^ 3 ≤ ‖Ph (Φ e) a - Ph (Φ e) b‖ * …
  have q := pos_of_mul_pos_left ((pow_pos r 3).trans_le H) (by positivity)
  --> q : 0 < ‖Ph (Φ e) a - Ph (Φ e) b‖
  refine (Kle p (by simpa [sub_eq_zero] using q)).trans ?_
  --> ⊢ 1 / ‖Ph (Φ e) a - Ph (Φ e) b‖ ≤ ks e a b
  unfold ks k0 k1; field_simp; /-> ⊢ ‖a - b‖ ^ 3 ≤ ‖Ph (Φ e) a - Ph (Φ e) b‖ * (‖a - b‖ ^ 2 + -((SS e 0 0 (a.ofLp 2) - SS e 0 0 (b.ofLp 2)) * (a.ofLp 2 - b.ofLp 2))) -/ linarith
lemma ons (x : X9) (h : ∀ i j, j≠i → x i≠x j) : ∑ i, Um e (x i)-JJ e/2≤∑ i, ∑ j ∈ Finset.Iio i, ks e (x i) (x j) := by
  obtain ⟨G,W⟩ := F.2.2.2.1.2 e he
  --> G : ∀ a < ng, 0 ≤ gq e a ∧ 0 < gs e a;  W : ∀ i < nr, ∀ j < nz, 0 < wi e i j
  choose s m E using fun i => (WS e).exists_mem_eq_sup' (Finset.insert_nonempty _ _) (Us e · (x i))
  --> s : Fin 9 → ℝ;  m : ∀ (i : Fin 9), s i ∈ WS e
  --> E : ∀ (i : Fin 9), ((WS e).sup' ⋯ fun x_1 => Us e x_1 (x i)) = Us e (s i) (x i)
  have p i : 0< s i := by
    have := m i; simp [WS] at this
    --> this : s i = 10000 ∨ ∃ a b, (a < nr ∧ b < nz) ∧ wi e a b = s i
    rcases this with a|⟨a,b,c,d⟩; simp [a]; /-> a b : ℕ;  c : a < nr ∧ b < nz;  d : wi e a b = s i -/ exact d ▸ W a c.1 b c.2
  have P := Kpsd (ι:=Fin 9⊕Fin ng) (Sum.elim (fun _ => 1) (-gq e ·)) (Sum.elim s (gs e ·)) (Sum.elim (fun i => Ph (Φ e) (x i)) fun a => zp (gc e a)) (by rintro (i|a); exact p i; /-> a : Fin ng  ⊢ 0 < Sum.elim s (fun x => gs e ↑x) (Sum.inr a) -/ exact (G a a.2).2)
  --> P : 0 ≤ ∑ i, ∑ j, Sum.elim (fun x => 1) (fun x => -gq e ↑x) i * Sum.elim (fun x => 1) (fun x => -gq e ↑x) j * Kf (Sum.elim s (fun x => gs e ↑x) i + Sum.elim s (fun x => gs e ↑x) j) (Sum.elim (fun i => Ph (Φ e) (x i)) (fun a => zp (gc e ↑a)) i) (Sum.elim (fun i => Ph (Φ e) (x i)) (fun a => zp (gc e ↑a)) j)
  simp only [Fintype.sum_sum_type,Sum.elim_inl,Sum.elim_inr,Finset.sum_add_distrib,one_mul,mul_one,neg_mul,mul_neg,neg_neg,Finset.sum_neg_distrib] at P
  --> P : 0 ≤ ∑ x_1, ∑ a₁, Kf (s x_1 + s a₁) (Ph (Φ e) (x x_1)) (Ph (Φ e) (x a₁)) + -∑ x_1, ∑ x_2, gq e ↑x_1 * Kf (gs e ↑x_1 + s x_2) (zp (gc e ↑x_1)) (Ph (Φ e) (x x_2)) + -(∑ x_1, ∑ x_2, gq e ↑x_2 * Kf (s x_1 + gs e ↑x_2) (Ph (Φ e) (x x_1)) (zp (gc e ↑x_2)) + -∑ x, ∑ x_1, gq e ↑x * gq e ↑x_1 * Kf (gs e ↑x + gs e ↑x_1) (zp (gc e ↑x)) (zp (gc e ↑x_1)))
  rw [stri _ fun i j => by rw [Kc,add_comm],Finset.sum_comm (γ:=Fin ng) (α:=Fin 9)] at P
  --> P : 0 ≤ 2 * ∑ i, ∑ j < i, Kf (s i + s j) (Ph (Φ e) (x i)) (Ph (Φ e) (x j)) + ∑ i, Kf (s i + s i) (Ph (Φ e) (x i)) (Ph (Φ e) (x i)) + -∑ y, ∑ x_1, gq e ↑x_1 * Kf (gs e ↑x_1 + s y) (zp (gc e ↑x_1)) (Ph (Φ e) (x y)) + …
  have z s a b : Kf s (zp a) (zp b)=kk s ((a-b)^2) := by simp [Kf,ns3,zp]
  have y s a : Kf s a a=kk s 0 := by simp [Kf]
  simp only [z,y,add_comm (gs e _) (s _),Kc _ (zp _) (Ph _ _),← two_mul] at P
  --> P : 0 ≤ … + ∑ x, kk (2 * s x) 0 + -… + -(∑ x_1, ∑ x_2, gq e ↑x_2 * Kf (s x_1 + gs e ↑x_2) (Ph (Φ e) (x x_1)) (zp (gc e ↑x_2)) + -∑ x, ∑ x_1, gq e ↑x * gq e ↑x_1 * kk (gs e ↑x + gs e ↑x_1) ((gc e ↑x - gc e ↑x_1) ^ 2))
  have L := Finset.sum_le_sum (s:=.univ) fun i _ => Finset.sum_le_sum fun j k => kerl F he (h i j (Finset.mem_Iio.1 k).ne) (add_pos (p i) (p j))
  --> L : ∑ i, ∑ i_1 < i, Kf (s i + s i_1) (Ph (Φ e) (x i)) (Ph (Φ e) (x i_1)) ≤ ∑ i, ∑ i_1 < i, ks e (x i) (x i_1)
  simp only [Um,E]; simp only [Us,JJ,Finset.sum_range,Finset.sum_sub_distrib,← Finset.sum_div]; /-> ⊢ ∑ x_1, ∑ i, gq e ↑i * Kf (s x_1 + gs e ↑i) (Ph (Φ e) (x x_1)) (zp (gc e ↑i)) - (∑ i, kk (2 * s i) 0) / 2 - (∑ i, ∑ i_1, gq e ↑i * gq e ↑i_1 * kk (gs e ↑i + gs e ↑i_1) ((gc e ↑i - gc e ↑i_1) ^ 2)) / 2 ≤ ∑ i, ∑ j < i, ks e (x i) (x j) -/ linarith
lemma cul (c x) : (1/‖x-zp c‖)^2/700000-6*(1/‖x-zp c‖)≤ cu e c x := by
  have := (abs_le.1 ((wp F he).k x (zp c))).2
  --> this : k1 (SS e 0 0) x (zp c) ≤ 5 * k0 x (zp c)
  unfold cu ks k0 at *; /-> this : k1 (SS e 0 0) x (zp c) ≤ 5 * (1 / ‖x - zp c‖)  ⊢ … ≤ (1 / ‖x - zp c‖) ^ 2 / 700000 - (1 / ‖x - zp c‖ + k1 (SS e 0 0) x (zp c)) -/ linarith
lemma rsq {i j p} (h : i< nr*ns) (k : p ∈ Rc (rf e) (zf e) i j) : r2 e i≤ p.1^2 ∧ p.1^2≤ r2 e (i+1) :=
  ⟨pow_le_pow_left₀ (rf0 F he h.le) k.1.1.le 2,pow_le_pow_left₀ ((rf0 F he h.le).trans k.1.1.le) k.1.2 2⟩
lemma cwl {i j p} (h : i< nr*ns) (k : p ∈ Rc (rf e) (zf e) i j) (c φ) : cw e c i j≤ cu e (nuc c) (cyl φ p) := by
  unfold cw cl; split_ifs with t
  --> t : r2 e i + d0 e c j < tiny  ⊢ -6300000 ≤ cu e (nuc c) (cyl φ p)
  · linarith [cul F he (nuc c) (cyl φ p),sq_nonneg (1/‖cyl φ p-zp (nuc c)‖-2100000)]
  --> t : ¬r2 e i + d0 e c j < tiny
  --> ⊢ (min (dv e c j) 0 / (r2 e i + d0 e c j) - 1) / √(r2 e i + d0 e c j) + max (dv e c j) 0 / ((r2 e (i + 1) + d1 e c j) * √(r2 e (i + 1) + d1 e c j)) ≤ cu e (nuc c) (cyl φ p)
  obtain ⟨a,b⟩ := k.2
  --> a : zf e j < p.2;  b : p.2 ≤ zf e (j + 1)
  have R := rsq F he h k
  --> R : r2 e i ≤ p.1 ^ 2 ∧ p.1 ^ 2 ≤ r2 e (i + 1)
  have A : r2 e i+d0 e c j≤‖cyl φ p-zp (nuc c)‖^2 := by
    rw [cyn,← sq_abs (_-_)]; /-> ⊢ r2 e i + d0 e c j ≤ p.1 ^ 2 + |p.2 - nuc c| ^ 2 -/ refine add_le_add R.1 (pow_le_pow_left₀ (le_max_left _ _) (by grind) 2)
  have B : ‖cyl φ p-zp (nuc c)‖^2≤ r2 e (i+1)+d1 e c j := by
    rw [cyn,← sq_abs (_-_)]; /-> ⊢ p.1 ^ 2 + |p.2 - nuc c| ^ 2 ≤ r2 e (i + 1) + d1 e c j -/ refine add_le_add R.2 (pow_le_pow_left₀ (abs_nonneg _) (by grind) 2)
  have P {x y u v a b : ℝ} (h : |u-x|≤ a) (k : |v-y|≤ b) : plow x a y b≤ u*v := by
    have a0 := (abs_nonneg _).trans h
    --> a0 : 0 ≤ a
    have : |(u-x)*y+(v-y)*x+(u-x)*(v-y)|≤ a*|y|+b*|x|+a*b := by grw [abs_add_three,abs_mul,abs_mul,abs_mul,h,k]
    unfold plow; /-> ⊢ x * y - a * |y| - b * |x| - a * b ≤ u * v -/ linarith [(abs_le.1 this).1]
  have D : dv e c j≤(SS e 0 0 (cyl φ p 2)-SS e 0 0 (zp (nuc c) 2))*(cyl φ p 2-zp (nuc c) 2) := P (u:=SS e 0 0 p.2-SS e 0 0 (nuc c)) (v:=p.2-nuc c) (by simpa using enc F he (inz k.2) 0 0) (abs_le.2 (by constructor <;> linarith))
  have A0 := lt_of_lt_of_le (show 0< tiny by norm_num [tiny]) (not_lt.1 t)
  --> A0 : 0 < r2 e i + d0 e c j
  have r0 := norm_nonneg (cyl φ p-zp (nuc c))
  --> r0 : 0 ≤ ‖cyl φ p - zp (nuc c)‖
  unfold cu ks k0 k1
  --> ⊢ … ≤ (1 / ‖cyl φ p - zp (nuc c)‖) ^ 2 / 700000 - (1 / ‖cyl φ p - zp (nuc c)‖ + -((SS e 0 0 ((cyl φ p).ofLp 2) - SS e 0 0 ((zp (nuc c)).ofLp 2)) * ((cyl φ p).ofLp 2 - (zp (nuc c)).ofLp 2)) / ‖cyl φ p - zp (nuc c)‖ ^ 3)
  generalize ‖cyl φ p-zp (nuc c)‖=r at *; generalize r2 e i+d0 e c j=u at *; generalize r2 e (i+1)+d1 e c j=v at *
  --> r : ℝ;  r0 : 0 ≤ r;  u : ℝ;  t : ¬u < tiny;  A0 : 0 < u;  A : u ≤ r ^ 2;  v : ℝ;  B : r ^ 2 ≤ v
  --> ⊢ (min (dv e c j) 0 / u - 1) / √u + max (dv e c j) 0 / (v * √v) ≤ (1 / r) ^ 2 / 700000 - (1 / r + … / r ^ 3)
  have r0 : 0< r := by nlinarith
  have u1 := sqrt_le_iff.2 ⟨r0.le,A⟩; have v1 := le_sqrt_of_sq_le B
  --> u1 : √u ≤ r;  v1 : r ≤ √v
  have v0 : 0≤ v := by linarith
  have x1 : 1/r≤1/√u := by gcongr
  have x2 : 1/(r^2*r)≤1/(u*√u) := by gcongr
  have x3 : 1/(v*√v)≤1/(r^2*r) := by gcongr
  have x4 := min_add_max (dv e c j) 0
  --> x4 : min (dv e c j) 0 + max (dv e c j) 0 = dv e c j + 0
  linear_combination x1+mul_le_mul_of_nonpos_left x2 (min_le_right (dv e c j) 0)+max (dv e c j) 0*x3+1/r^3*(D+x4)+sq_nonneg (1/r)/700000
lemma near {i j a b p} (h : i< nr) (k : j< nz) (l : a< ns) (q : p ∈ Rc (rf e) (zf e) (i*ns+a) (j*ns+b)) (φ) : WL e i j a b≤ Wt e (cyl φ p)+lam e i j := by
  obtain ⟨G,W⟩ := F.2.2.2.1.2 e he
  --> G : ∀ a < ng, 0 ≤ gq e a ∧ 0 < gs e a;  W : ∀ i < nr, ∀ j < nz, 0 < wi e i j
  have A := cwl F he (idx h l) q 0 φ; have B := cwl F he (idx h l) q 1 φ
  --> A : cw e 0 (i * ns + a) (j * ns + b) ≤ cu e (nuc 0) (cyl φ p)
  --> B : cw e 1 (i * ns + a) (j * ns + b) ≤ cu e (nuc 1) (cyl φ p)
  simp only [nuc,if_true,one_ne_zero,if_false] at A B
  --> A : cw e 0 (i * ns + a) (j * ns + b) ≤ cu e 0 (cyl φ p)
  --> B : cw e 1 (i * ns + a) (j * ns + b) ≤ cu e 2.9 (cyl φ p)
  have E := en2 F he (inz q.2)
  --> E : ∀ (f n : ℕ), lo e f n (j * ns + b + 1) ≤ SS e f n p.2 ∧ SS e f n p.2 ≤ hi e f n (j * ns + b + 1)
  have U : Us e (wi e i j) (cyl φ p)≤ Um e (cyl φ p) := Finset.le_sup' (s:=WS e) (Us e · (cyl φ p)) (Finset.mem_insert_of_mem (Finset.mem_image.2 ⟨(i,j),by simp [h,k],rfl⟩))
  have u0 : 0≤ ub e i j := Finset.sum_nonneg fun a m => by have := G a (by simpa using m); /-> l : a✝ < ns;  q : p ∈ Rc (rf e) (zf e) (i * ns + a✝) (j * ns + b);  A : cw e 0 (i * ns + a✝) (j * ns + b) ≤ cu e 0 (cyl φ p);  B : cw e 1 (i * ns + a✝) (j * ns + b) ≤ cu e 2.9 (cyl φ p);  m : a ∈ range ng;  this : 0 ≤ gq e a ∧ 0 < gs e a  ⊢ 0 ≤ ud e i j a -/ exact mul_nonneg this.1 (kd0 (add_pos (W i h j k) this.2) _)
  have V : uq e i j (Φ e p.2)-ub e i j*p.1^2≤ Us e (wi e i j) (cyl φ p) := by
    rw [Us,le_sub_iff_add_le,uq,ua,show ∀ a b c d f : ℝ, a-b+c-d-f+b=a+c-d-f by intros; /-> ⊢ a✝ - b✝ + c✝ - d✝ - f✝ + b✝ = a✝ + c✝ - d✝ - f✝ -/ ring]
    --> ⊢ ∑ a ∈ range ng, (gq e a * kk (wi e i j + gs e a) (RR e i j a) + ud e i j a * (RR e i j a - gc e a ^ 2)) + 2 * uc e i j * Φ e p.2 - ub e i j * Φ e p.2 ^ 2 - ub e i j * p.1 ^ 2 ≤ ∑ a ∈ range ng, gq e a * Kf (wi e i j + gs e a) (Ph (Φ e) (cyl φ p)) (zp (gc e a))
    simp only [ub,uc,Finset.mul_sum,Finset.sum_mul,← Finset.sum_add_distrib,← Finset.sum_sub_distrib]
    --> ⊢ ∑ x ∈ range ng, (gq e x * kk (wi e i j + gs e x) (RR e i j x) + ud e i j x * (RR e i j x - gc e x ^ 2) + 2 * (ud e i j x * gc e x) * Φ e p.2 - ud e i j x * Φ e p.2 ^ 2 - ud e i j x * p.1 ^ 2) ≤ …
    refine Finset.sum_le_sum fun a m => ?_
    --> l : a✝ < ns;  q : p ∈ Rc (rf e) (zf e) (i * ns + a✝) (j * ns + b)
    --> A : cw e 0 (i * ns + a✝) (j * ns + b) ≤ cu e 0 (cyl φ p)
    --> B : cw e 1 (i * ns + a✝) (j * ns + b) ≤ cu e 2.9 (cyl φ p);  m : a ∈ range ng
    --> ⊢ gq e a * kk (wi e i j + gs e a) (RR e i j a) + ud e i j a * (RR e i j a - gc e a ^ 2) + 2 * (ud e i j a * gc e a) * Φ e p.2 - ud e i j a * Φ e p.2 ^ 2 - ud e i j a * p.1 ^ 2 ≤ …
    have := (G a (by simpa using m)).1
    --> this : 0 ≤ gq e a
    rw [Kf,show Ph (Φ e) (cyl φ p)=cyl φ (p.1,Φ e p.2) from rfl,cyn,ud]
    --> ⊢ … + gq e a * kd (wi e i j + gs e a) (RR e i j a) * (RR e i j a - gc e a ^ 2) + 2 * (gq e a * kd (wi e i j + gs e a) (RR e i j a) * gc e a) * Φ e p.2 - gq e a * kd (wi e i j + gs e a) (RR e i j a) * Φ e p.2 ^ 2 - gq e a * kd (wi e i j + gs e a) (RR e i j a) * p.1 ^ 2 ≤ gq e a * kk (wi e i j + gs e a) ((p.1, Φ e p.2).1 ^ 2 + ((p.1, Φ e p.2).2 - gc e a) ^ 2)
    linear_combination gq e a*ktan (wi e i j+gs e a) (p.1^2+(Φ e p.2-gc e a)^2) (RR e i j a)
  have M : min (uq e i j (p0 e (j*ns+b))) (uq e i j (p1 e (j*ns+b)))≤ uq e i j (Φ e p.2) := by
    have x : p0 e (j*ns+b)≤Φ e p.2 := by unfold p0 Φ; /-> ⊢ 1.0001 * zf e (j * ns + b) + lo e 1 0 (j * ns + b + 1) ≤ 1.0001 * p.2 + SS e 1 0 p.2 -/ linarith [E 1 0,q.2.1]
    have y : Φ e p.2≤ p1 e (j*ns+b) := by unfold p1 Φ; /-> ⊢ 1.0001 * p.2 + SS e 1 0 p.2 ≤ 1.0001 * zf e (j * ns + b + 1) + hi e 1 0 (j * ns + b + 1) -/ linarith [E 1 0,q.2.2]
    generalize p0 e (j*ns+b)=u at *; generalize p1 e (j*ns+b)=v at *; generalize Φ e p.2=w at *
    --> u v w : ℝ;  V : uq e i j w - ub e i j * p.1 ^ 2 ≤ Us e (wi e i j) (cyl φ p);  x : u ≤ w;  y : w ≤ v
    --> ⊢ min (uq e i j u) (uq e i j v) ≤ uq e i j w
    have := sub_nonneg.2 x; have := sub_nonneg.2 y
    --> this✝ : 0 ≤ w - u;  this : 0 ≤ v - w
    unfold uq
    --> ⊢ min (ua e i j + 2 * uc e i j * u - ub e i j * u ^ 2) (ua e i j + 2 * uc e i j * v - ub e i j * v ^ 2) ≤ ua e i j + 2 * uc e i j * w - ub e i j * w ^ 2
    rcases le_total (ub e i j*w) (uc e i j) with c|c
    --> c : ub e i j * w ≤ uc e i j
    · apply min_le_of_left_le; /-> ⊢ ua e i j + 2 * uc e i j * u - ub e i j * u ^ 2 ≤ ua e i j + 2 * uc e i j * w - ub e i j * w ^ 2 -/ linear_combination (w-u)*(2*c+ub e i j*x)
    --> c : uc e i j ≤ ub e i j * w
    · apply min_le_of_right_le; /-> ⊢ ua e i j + 2 * uc e i j * v - ub e i j * v ^ 2 ≤ ua e i j + 2 * uc e i j * w - ub e i j * w ^ 2 -/ linear_combination (v-w)*(2*c+ub e i j*y)
  rw [WL,wl,wrow,Wt,show cyl φ p 2=p.2 from rfl]
  --> ⊢ min (uq e i j (p0 e (j * ns + b))) (uq e i j (p1 e (j * ns + b))) + lo e 0 3 (j * ns + b + 1) / 4 + eps e + lam e i j - ub e i j * r2 e (i * ns + a + 1) + 7 * cw e 0 (i * ns + a) (j * ns + b) + 3 * cw e 1 (i * ns + a) (j * ns + b) ≤ Um e (cyl φ p) + SS e 0 3 p.2 / 4 + eps e + 7 * cu e 0 (cyl φ p) + 3 * cu e 2.9 (cyl φ p) + lam e i j
  linear_combination 7*A+3*B+U+V+M+(E 0 3).1/4+ub e i j*(rsq F he (idx h l) q).2
lemma far {p : ℝ×ℝ} (h : 0< p.1) (k : p ∉ Box e) (φ) : 0≤ Wt e (cyl φ p) := by
  obtain ⟨G,W⟩ := F.2.2.2.1.2 e he
  --> G : ∀ a < ng, 0 ≤ gq e a ∧ 0 < gs e a;  W : ∀ i < nr, ∀ j < nz, 0 < wi e i j
  obtain ⟨_,_,r0,r1,z0,z1,_⟩ := F.2.2.1 e he
  --> left✝¹ : 0 < ns;  left✝ : 0 < nr;  r0 : rf e 0 = 0;  r1 : 1600 < rf e (nr * ns);  z0 : zf e 0 < -1600
  --> z1 : 1603 < zf e (nz * ns)
  --> right✝ : (∀ i < nr * ns, rf e i < rf e (i + 1)) ∧ ∀ j < nz * ns, zf e j < zf e (j + 1)
  have U : Us e 10000 (cyl φ p)≤ Um e (cyl φ p) := Finset.le_sup' (Us e · _) (Finset.mem_insert_self _ _)
  have V : -0.01≤ Us e 10000 (cyl φ p) := by
    have := F.2.2.2.1.1
    --> this : kk (↑(2 * 10000)) 0 / 2 < 1e-2
    rw [Us,le_sub_iff_add_le]
    --> ⊢ -1e-2 + kk (2 * 10000) 0 / 2 ≤ ∑ a ∈ range ng, gq e a * Kf (10000 + gs e a) (Ph (Φ e) (cyl φ p)) (zp (gc e a))
    refine le_trans (by norm_num at this ⊢; linarith) (Finset.sum_nonneg fun a m => ?_)
    --> a : ℕ;  m : a ∈ range ng  ⊢ 0 ≤ gq e a * Kf (10000 + gs e a) (Ph (Φ e) (cyl φ p)) (zp (gc e a))
    have := G a (by simpa using m); /-> this : 0 ≤ gq e a ∧ 0 < gs e a -/ exact mul_nonneg this.1 (Kp (by linarith) _ _).le
  have C c (a : 0≤ c) (b : c≤3) : -6/1600≤ cu e c (cyl φ p) := by
    have : 1600≤‖cyl φ p-zp c‖ := by
      refine le_of_pow_le_pow_left₀ two_ne_zero (norm_nonneg _) ?_
      --> ⊢ 1600 ^ 2 ≤ ‖cyl φ p - zp c‖ ^ 2
      rw [cyn]; contrapose! k
      --> k : p.1 ^ 2 + (p.2 - c) ^ 2 < 1600 ^ 2  ⊢ p ∈ Box e
      have x := abs_lt_of_sq_lt_sq' (a:=p.1) (b:=1600) (by nlinarith [sq_nonneg (p.2-c)]) (by simp)
      --> x : -1600 < p.1 ∧ p.1 < 1600
      have y := abs_lt_of_sq_lt_sq' (a:=p.2-c) (b:=1600) (by nlinarith) (by simp)
      --> y : -1600 < p.2 - c ∧ p.2 - c < 1600
      simp only [Box,rc,zc,zero_mul]; /-> ⊢ p ∈ Ioc (rf e 0) (rf e (nr * ns)) ×ˢ Ioc (zf e 0) (zf e (nz * ns)) -/ constructor <;> constructor <;> linarith
    linarith [cul F he c (cyl φ p),one_div_le_one_div_of_le (by simp) this,sq_nonneg (1/‖cyl φ p-zp c‖)]
  unfold Wt; /-> ⊢ 0 ≤ Um e (cyl φ p) + SS e 0 3 ((cyl φ p).ofLp 2) / 4 + eps e + 7 * cu e 0 (cyl φ p) + 3 * cu e 2.9 (cyl φ p) -/ linarith [C 0 le_rfl (by simp),C 2.9 (by norm_num) (by norm_num),glob F he (cyl φ p 2)]
end
def G0 (e) (x : Space) (f : ℝ) (d : Fin 3 → ℝ) := (∑ k, d k^2)/2-(SS e 0 1 (x 2)*d 2^2+SS e 0 2 (x 2)/2*f*d 2)+(Um e x+eps e)*f^2
def G1 (e x f d) := G0 e x f d-(7*(ks e x (zp 0)*f^2)+3*(ks e x (zp 2.9)*f^2))
lemma ksb (F : Facts) {e : ℕ} (he : e<2) (a b) : |ks e a b|≤6*(1/‖a-b‖) := by
  grw [ks,abs_add_le,(wp F he).k,abs_of_nonneg (k00 a b),k0]; /-> ⊢ 1 / ‖a - b‖ + 5 * (1 / ‖a - b‖) ≤ 6 * (1 / ‖a - b‖) -/ linarith
lemma one (F : Facts) {e : ℕ} (he : e<2) {f : Space → ℝ} (s : Sm f) (c : HasCompactSupport f) : 0≤(∫ x, G1 e x (f x) fun k => Dv (ev k) f x)+(∑ k ∈ range nK, (∫ x, bf e (bb e k) x*f x)^2)/(2*π) := by
  have fc := s.d.continuous; have dc := s.c
  --> fc : Continuous f;  dc : ∀ (v : Space), Continuous (Dv v f)
  have H a := hardy s c ev (fun x => x-zp a) (by fun_prop) fun x k t => by abel
  --> H : ∀ (a : ℝ), Integrable (fun x => (1 / ‖x - zp a‖) ^ 2 * f x ^ 2) volume ∧ ∫ (x : Space), (1 / ‖x - zp a‖) ^ 2 * f x ^ 2 ≤ 4 * ∫ (x : Space), ∑ k, Dv (ev k) f x ^ 2
  have K a : Integrable fun x => ks e x (zp a)*f x^2 := ((H a).1.add (isq s c (continuous_const (y:=9)))).mono' (Measurable.aestronglyMeasurable (by unfold ks k0 k1; fun_prop)) (.of_forall fun x => by
    --> a : ℝ;  x : Space
    --> ⊢ ‖ks e x (zp a) * f x ^ 2‖ ≤ ((fun x => (1 / ‖x - zp a‖) ^ 2 * f x ^ 2) + fun x => 9 * f x ^ 2) x
    grw [norm_eq_abs,abs_mul,abs_sq,ksb F he,Pi.add_apply]; /-> ⊢ 6 * (1 / ‖x - zp a‖) * f x ^ 2 ≤ (1 / ‖x - zp a‖) ^ 2 * f x ^ 2 + 9 * f x ^ 2 -/ linear_combination f x^2*sq_nonneg (1/‖x-zp a‖-3))
  have I : Integrable fun x => G1 e x (f x) fun k => Dv (ev k) f x := (cint c (by unfold G0; fun_prop) (by simp +contextual [G0])).sub (((K _).const_mul 7).add ((K _).const_mul 3))
  have T := HI.of (integrable_finsetSum .univ fun k _ => idq s c (ev k))
  --> T : HI (fun a => ∑ i, Dv (ev i) f a ^ 2) (∫ (x : Space), ∑ i, Dv (ev i) f x ^ 2)
  have S : Sm fun x : Space => SS e 0 2 (x 2) := by have := Ss e 0 2; unfold Sm at *; /-> s : ContDiff ℝ (↑⊤) f;  this : ContDiff ℝ (↑⊤) (SS e 0 2)  ⊢ ContDiff ℝ ↑⊤ fun x => SS e 0 2 (x.ofLp 2) -/ fun_prop
  have D x : Dv (ev 2) (fun x : Space => SS e 0 2 (x 2)) x=SS e 0 3 (x 2) := De S.d (by simp [ev]; /-> x : Space  ⊢ HasDerivAt (fun t => SS e 0 2 (x.ofLp 2 + t)) (SS e 0 3 (x.ofLp 2)) 0 -/ exact HasDerivAt.comp_const_add _ _ (by simpa using Sd e 0 2 (by simp) _))
  have J := (((((HI.of I).add ((ibp s c S (ev 2)).mul (1/4))).add ((HI.of (H 0).1).mul (7/700000))).add ((HI.of (H 2.9).1).mul (3/700000))).sub (T.mul 0.00008)).to (g:=fun x => 0.49992*(Dv (ev 0) f x^2+Dv (ev 1) f x^2)+(0.49992-SS e 0 1 (x 2))*Dv (ev 2) f x^2+Wt e x*f x^2) (fun x => by simp only [D,G1,G0,Wt,cu,Fin.sum_univ_three]; ring) rfl
  --> J : HI (fun x => 0.49992 * (Dv (ev 0) f x ^ 2 + Dv (ev 1) f x ^ 2) + (0.49992 - SS e 0 1 (x.ofLp 2)) * Dv (ev 2) f x ^ 2 + Wt e x * f x ^ 2) ((((∫ (x : Space), G1 e x (f x) fun k => Dv (ev k) f x) + 1 / 4 * 0 + 7 / 700000 * ∫ (x : Space), (1 / ‖x - zp 0‖) ^ 2 * f x ^ 2) + 3 / 700000 * ∫ (x : Space), (1 / ‖x - zp 2.9‖) ^ 2 * f x ^ 2) - 8e-5 * ∫ (x : Space), ∑ i, Dv (ev i) f x ^ 2)
  have := solid F he J.1 s fun φ => ⟨fun p h k => by
    --> φ : ℝ;  p : ℝ × ℝ;  h : 0 < p.1;  k : p ∉ Box e
    --> ⊢ 0 ≤ (fun p => 0.49992 * (Dv (ev 0) f (cyl φ p) ^ 2 + Dv (ev 1) f (cyl φ p) ^ 2) + (0.49992 - SS e 0 1 ((cyl φ p).ofLp 2)) * Dv (ev 2) f (cyl φ p) ^ 2 + Wt e (cyl φ p) * f (cyl φ p) ^ 2) p
    have := far F he h k φ
    --> this : 0 ≤ Wt e (cyl φ p)
    have : 0≤0.49992-SS e 0 1 (cyl φ p 2) := by linarith [glob F he (cyl φ p 2)]
    positivity,fun i h j k a l b n p q => by
    --> φ : ℝ;  i : ℕ;  h : i < nr;  j : ℕ;  k : j < nz;  a : ℕ;  l : a < ns;  b : ℕ;  n : b < ns;  p : ℝ × ℝ
    --> q : p ∈ Rc (rf e) (zf e) (i * ns + a) (j * ns + b)  ⊢ (long)
    simp only [show cyl φ p 2=p.2 from rfl]
    --> ⊢ 0.49992 * (cos φ * Dv (ev 0) f (cyl φ p) + sin φ * Dv (ev 1) f (cyl φ p)) ^ 2 + az e j * Dv (ev 2) f (cyl φ p) ^ 2 + 0.49992 * (cos φ * Dv (ev 1) f (cyl φ p) - sin φ * Dv (ev 0) f (cyl φ p)) ^ 2 - lam e i j * f (cyl φ p) ^ 2 + WL e i j a b * f (cyl φ p) ^ 2 ≤ 0.49992 * (Dv (ev 0) f (cyl φ p) ^ 2 + Dv (ev 1) f (cyl φ p) ^ 2) + (0.49992 - SS e 0 1 p.2) * Dv (ev 2) f (cyl φ p) ^ 2 + Wt e (cyl φ p) * f (cyl φ p) ^ 2
    linear_combination f (cyl φ p)^2*near F he h k l q φ+Dv (ev 2) f (cyl φ p)^2*(((F.2.1 e he).2.2 j k b n).le+(en2 F he (inz q.2) 0 1).2)+0.49992*(Dv (ev 0) f (cyl φ p)^2+Dv (ev 1) f (cyl φ p)^2)*cos_sq_add_sin_sq φ⟩
  --> this : 0 ≤ (∫ (x : Space), 0.49992 * (Dv (ev 0) f x ^ 2 + Dv (ev 1) f x ^ 2) + (0.49992 - SS e 0 1 (x.ofLp 2)) * Dv (ev 2) f x ^ 2 + Wt e x * f x ^ 2) + (∑ k ∈ range nK, (∫ (x : Space), bf e (bb e k) x * f x) ^ 2) / (2 * π)
  rw [J.2] at this
  --> this : 0 ≤ ((((∫ (x : Space), G1 e x (f x) fun k => Dv (ev k) f x) + 1 / 4 * 0 + 7 / 700000 * ∫ (x : Space), (1 / ‖x - zp 0‖) ^ 2 * f x ^ 2) + 3 / 700000 * ∫ (x : Space), (1 / ‖x - zp 2.9‖) ^ 2 * f x ^ 2) - 8e-5 * ∫ (x : Space), ∑ i, Dv (ev i) f x ^ 2) + …
  linarith [(H 0).2,(H 2.9).2,T.nn fun x => by positivity]
lemma lower (F : Facts) {e : ℕ} (he : e<2) (f) (s : St f) : EL e≤ En 2.9 f+Aq (SS e 0) f := by
  have fc := s.s.d.continuous; have dc := s.s.c
  --> fc : Continuous f;  dc : ∀ (v : X9), Continuous (Dv v f)
  have t0 : (0:ℝ)<2.9 := by norm_num
  have K i a := ((FB.n i a).dom (v:=fun x => ks e (x i) a) (by unfold ks k0 k1; fun_prop) (by simp) fun x => ksb F he _ _).i s
  --> K : ∀ (i : Fin 9) (a : Space), Integrable (fun x => ks e (x i) a * f x ^ 2) volume
  have I i : Integrable fun x : X9 => G1 e (x i) (f x) fun k => Dv (eV i k) f x := (cint s.2.1 (by unfold G0; fun_prop) (by simp +contextual [G0])).sub (((K _ _).const_mul 7).add ((K _ _).const_mul 3))
  choose a A B using fun k => fermi s (bfm e (bb e k)) (by simpa using (bfI e (bb e k) (continuous_const (y:=1))).1) (bf2 F he k)
  --> a : ℕ → Fin 9 → ℝ
  --> A : ∀ (k : ℕ) (i : Fin 9), HI (fun z => (∫ (y : Space), bf e (bb e k) y * f ((spl i) (y, z))) ^ 2) (a k i)
  --> B : ∀ (k : ℕ), ∑ i, a k i ≤ 2 * (2 * π * tr e k)
  have O i := ((slice (I i) i).add ((HI.sum (s:=range nK) fun k _ => A k i).mul (2*π)⁻¹)).nn fun z => by
    --> i : Fin 9;  z : X8
    --> ⊢ 0 ≤ (∫ (y : Space), G1 e ((spl i) (y, z) i) (f ((spl i) (y, z))) fun k => Dv (eV i k) f ((spl i) (y, z))) + (2 * π)⁻¹ * ∑ i_1 ∈ range nK, (∫ (y : Space), bf e (bb e i_1) y * f ((spl i) (y, z))) ^ 2
    simpa only [sps,s.sd,inv_mul_eq_div] using one F he (s.ss i z) (s.cs i z)
  --> O : ∀ (i : Fin 9), 0 ≤ (∫ (x : X9), G1 e (x i) (f x) fun k => Dv (eV i k) f x) + (2 * π)⁻¹ * ∑ i_1 ∈ range nK, a i_1 i
  have O := Finset.sum_nonneg (s:=.univ) fun i _ => O i
  --> O : 0 ≤ ∑ i, ((∫ (x : X9), G1 e (x i) (f x) fun k => Dv (eV i k) f x) + (2 * π)⁻¹ * ∑ i_1 ∈ range nK, a i_1 i)
  rw [Finset.sum_add_distrib,← Finset.mul_sum,Finset.sum_comm] at O
  --> O : 0 ≤ (∑ x, ∫ (x_1 : X9), G1 e (x_1 x) (f x_1) fun k => Dv (eV x k) f x_1) + (2 * π)⁻¹ * ∑ y ∈ range nK, ∑ x, a y x
  have Q : (2*π)⁻¹*∑ k ∈ range nK, ∑ i, a k i≤2*∑ k ∈ range nK, tr e k := by
    grw [Finset.sum_le_sum fun k _ => B k]; simp only [← Finset.mul_sum]; field_simp; /-> ⊢ ∑ i ∈ range nK, tr e i ≤ ∑ i ∈ range nK, tr e i -/ rfl
  have := ((HI.sum (s:=.univ) fun i _ => .of (I i)).add (s.n.mul (21/2.9-21*sh e/2.9^2-9*eps e-JJ e/2))).lea ((s.e t0).add ((wp F he).a s)) (aene.mono fun x h => by
    --> x : X9;  h : ∀ (i j : Fin 9), j ≠ i → x i ≠ x j
    --> ⊢ (∑ i, G1 e (x i) (f x) fun k => Dv (eV i k) f x) + (21 / 2.9 - 21 * sh e / 2.9 ^ 2 - 9 * eps e - JJ e / 2) * f x ^ 2 ≤ Tk f x / 2 + Vp 2.9 x * f x ^ 2 + Ak (SS e 0) f x
    have o := ons F he x h
    --> o : ∑ i, Um e (x i) - JJ e / 2 ≤ ∑ i, ∑ j < i, ks e (x i) (x j)
    have z0 : k0 (zp 0) (zp 2.9)=1/2.9 := by rw [k0,zpn,abs_of_pos t0]
    have z1 : k1 (SS e 0 0) (zp 0) (zp 2.9)= -sh e/2.9^2 := by rw [k1,zpn,abs_of_pos t0]; simp [zp,sh]; /-> ⊢ (SS e 0 0 0 - SS e 0 0 2.9) * 2.9 / 2.9 ^ 3 = (SS e 0 0 0 - SS e 0 0 2.9) / 2.9 ^ 2 -/ ring
    simp only [G1,G0,Ak,Tk,Vpe t0,Vs,z0,z1,ks,Finset.sum_add_distrib,Finset.sum_sub_distrib,← Finset.mul_sum,← Finset.sum_mul,← Finset.sum_div,Finset.sum_const,Finset.card_univ,Fintype.card_fin] at o ⊢
    --> o : ∑ i, Um e (x i) - JJ e / 2 ≤ ∑ x_1, ∑ x_2 < x_1, k0 (x x_1) (x x_2) + ∑ x_1, ∑ x_2 < x_1, k1 (SS e 0 0) (x x_1) (x x_2)
    --> ⊢ (long)
    linear_combination f x^2*o)
  --> this : (∑ i, ∫ (x : X9), G1 e (x i) (f x) fun k => Dv (eV i k) f x) + (21 / 2.9 - 21 * sh e / 2.9 ^ 2 - 9 * eps e - JJ e / 2) * 1 ≤ En 2.9 f + Aq (SS e 0) f
  unfold EL; /-> ⊢ 21 / 2.9 - 21 * sh e / 2.9 ^ 2 - 9 * eps e - 2 * ∑ k ∈ range nK, tr e k - JJ e / 2 ≤ En 2.9 f + Aq (SS e 0) f -/ linarith

theorem main : Facts → Claim (-6.9074653) ∧ ¬Claim (2.9688891) := by
  intro F
  --> F : Facts
  obtain ⟨a,b,c,d⟩ := F.2.2.2.2.2.2.1
  --> a : 0 < sh 0;  b : sh 1 < 0;  c : -6.9074653 < (EL 0 - EU) / sh 0;  d : (EL 1 - EU) / sh 1 < 2.9688891
  have := final (wp F zero_lt_two) (wp F one_lt_two) a b (lower F zero_lt_two) (lower F one_lt_two) fun _ => trial F
  --> this : (EL 0 - EU) / (SS 0 0 0 2.9 - SS 0 0 0 0) ≤ quantity ∧ quantity ≤ (EL 1 - EU) / (SS 1 0 0 2.9 - SS 1 0 0 0)
  exact ⟨c.le.trans this.1,not_le.2 (this.2.trans_lt d)⟩
```
